# H₆²⁺: spin 2 and given symmetry: bounds proved in Lean

## Problem

I want rigorous lower and upper bounds on the lowest energy, in hartree, of H₆²⁺ as a prism of 6 nuclei with neighbours about 2.2 bohr apart, among states with total spin 2 and a wave function that is odd under (x, y, z) → (-x, -z, -y). The Hamiltonian is the nonrelativistic Coulomb one, with fixed point nuclei, and the energy includes their repulsion. The Lean file below gives their positions in bohr.

## Result

The exact value is between -1.3458531 and -1.3406880. The bounds differ by 0.38% of the size of the lower one.

## The claim in Lean 4

```lean
import Mathlib

open MeasureTheory

abbrev Space := EuclideanSpace ℝ (Fin 3)

/-- `N` quantum particles: their masses, their potential energy, and a condition on their wave function. -/
structure Particles (N : ℕ) where
  mass : Fin N → ℝ
  potential : (Fin N → Space) → ℝ
  Allowed : ((Fin N → Space) → ℝ) → Prop

def Particles.IsState {N : ℕ} (S : Particles N) (ψ : (Fin N → Space) → ℝ) : Prop :=
  ContDiff ℝ (⊤ : ℕ∞) ψ ∧ HasCompactSupport ψ ∧ S.Allowed ψ ∧ ∫ x, ψ x ^ 2 = 1

noncomputable def kinetic {N : ℕ} (mass : Fin N → ℝ) (ψ : (Fin N → Space) → ℝ)
    (x : Fin N → Space) : ℝ :=
  ∑ i, ∑ k, fderiv ℝ ψ x (Pi.single i (EuclideanSpace.single k 1)) ^ 2 / (2 * mass i)

noncomputable def Particles.energy {N : ℕ} (S : Particles N) (ψ : (Fin N → Space) → ℝ) : ℝ :=
  ∫ x, (kinetic S.mass ψ x + S.potential x * ψ x ^ 2)

noncomputable def Particles.groundEnergy {N : ℕ} (S : Particles N) : ℝ :=
  sInf (S.energy '' {ψ | S.IsState ψ})

/-- The Pauli principle for electrons, of which the first `up` have spin up and the rest spin down. -/
def Pauli {N : ℕ} (up : ℕ) (ψ : (Fin N → Space) → ℝ) : Prop :=
  ∀ i j : Fin N, i ≠ j → (i.val < up ↔ j.val < up) → ∀ x, ψ (x ∘ Equiv.swap i j) = -ψ x

/-- The Coulomb energy of electrons at `x`, among nuclei given as (charge, position). -/
noncomputable def coulomb {N : ℕ} (nuclei : List (ℝ × Space)) (x : Fin N → Space) : ℝ :=
  ∑ i, ((∑ j ∈ Finset.Iio i, 1 / ‖x i - x j‖) - (nuclei.map fun n => n.1 / ‖x i - n.2‖).sum)

/-- The Coulomb repulsion of the nuclei, with each pair counted once. -/
noncomputable def nuclearRepulsion : List (ℝ × Space) → ℝ
  | [] => 0
  | n :: rest => (rest.map fun m => n.1 * m.1 / ‖n.2 - m.2‖).sum + nuclearRepulsion rest

/-- `N` electrons, `up` of them with spin up, among fixed nuclei. -/
noncomputable def molecule (N up : ℕ) (nuclei : List (ℝ × Space)) : Particles N where
  mass _ := 1
  potential x := coulomb nuclei x + nuclearRepulsion nuclei
  Allowed := Pauli up

/-- The same particles, with a further condition on their wave function. -/
def Particles.restrict {N : ℕ} (S : Particles N) (P : ((Fin N → Space) → ℝ) → Prop) : Particles N :=
  { S with Allowed := fun ψ => S.Allowed ψ ∧ P ψ }

/-- The same particles, with `V` added to their potential energy. -/
def Particles.perturb {N : ℕ} (S : Particles N) (V : (Fin N → Space) → ℝ) : Particles N :=
  { S with potential := fun x => S.potential x + V x }

/-- The energy levels, by the min-max principle. They are counted from 0, with multiplicity. -/
noncomputable def Particles.level {N : ℕ} (S : Particles N) (k : ℕ) : ℝ :=
  sInf {E | ∃ ψ : Fin (k + 1) → (Fin N → Space) → ℝ, ∀ c : Fin (k + 1) → ℝ, ∑ a, c a ^ 2 = 1 →
    S.IsState (∑ a, c a • ψ a) ∧ S.energy (∑ a, c a • ψ a) ≤ E}

noncomputable def mean {N : ℕ} (f ψ : (Fin N → Space) → ℝ) : ℝ :=
  ∫ x, f x * ψ x ^ 2

/-- The value of `A` in the ground state, or its least value if there are several: the lower limit of
`A ψ` as the energy of `ψ` tends to the lowest. -/
noncomputable def Particles.groundValue {N : ℕ} (S : Particles N) (A : ((Fin N → Space) → ℝ) → ℝ) : ℝ :=
  sSup {a | ∃ ε > 0, ∀ ψ, S.IsState ψ → S.energy ψ ≤ S.groundEnergy + ε → a ≤ A ψ}

/-- Applying `g` to all the positions at once multiplies `ψ` by `s`. -/
def HasSign {N : ℕ} (g : Space → Space) (s : ℝ) (ψ : (Fin N → Space) → ℝ) : Prop :=
  ∀ x, ψ (g ∘ x) = s * ψ x

noncomputable def nuclei : List (ℝ × Space) :=
  [(1, !₂[-0.635, 0.263, -1.533]), (1, !₂[-1.533, -0.635, 0.263]), (1, !₂[0.263, -1.533, -0.635]),
   (1, !₂[0.635, 1.533, -0.263]), (1, !₂[-0.263, 0.635, 1.533]), (1, !₂[1.533, -0.263, 0.635])]

noncomputable def states : Particles 4 :=
  (molecule 4 4 nuclei).restrict fun ψ =>
    HasSign (fun r => !₂[-r 0, -r 2, -r 1]) (-1) ψ

noncomputable def quantity : ℝ :=
  states.groundEnergy

def Claim (bound : ℝ) : Prop :=
  bound ≤ quantity
```

## Numerical facts

These assertions were checked in ball arithmetic. The proof assumes them, as the proposition `Facts` about exact real numbers, with their definitions in the namespace `Numerics`. A body of `...` stands for an array in the certificate.

```python
bits=64
def Nc(i0:Nat,i1:Nat)->Real: ...
def ub(i0:Nat)->Real: ...
def uc(i0:Nat)->Real: ...
def chi(i0:Nat,i1:Nat)->Real: ...
def npe(i0:Nat,i1:Nat)->Nat: ...
def hx0(i0:Nat,i1:Nat)->Real: ...
def hm0(i0:Nat,i1:Nat)->Real: ...
def hz(i0:Nat,i1:Nat)->Real: ...
def hperm(i0:Nat,i1:Nat)->Nat: ...
def Xn0()->Nat: ...
def Xr0()->Nat: ...
def Xa(i0:Nat)->Real: ...
def Xc(i0:Nat,i1:Nat)->Real: ...
def Xpe(i0:Nat,i1:Nat)->Nat: ...
def Xinv(i0:Nat,i1:Nat)->Nat: ...
def Xcg(i0:Nat,i1:Nat)->Nat: ...
def Xcl(i0:Nat,i1:Nat)->Nat: ...
def Xfl(i0:Nat,i1:Nat)->Nat: ...
def Xrep(i0:Nat,i1:Nat)->Nat: ...
def Pn0()->Nat: ...
def Pr0()->Nat: ...
def Pa(i0:Nat)->Real: ...
def Pc(i0:Nat,i1:Nat)->Real: ...
def Ppe(i0:Nat,i1:Nat)->Nat: ...
def Pinv(i0:Nat,i1:Nat)->Nat: ...
def Pcg(i0:Nat,i1:Nat)->Nat: ...
def Pcl(i0:Nat,i1:Nat)->Nat: ...
def Pfl(i0:Nat,i1:Nat)->Nat: ...
def Prep(i0:Nat,i1:Nat)->Nat: ...
def PC0(i0:Nat,i1:Nat)->Real: ...
def Psc(i0:Nat)->Real: ...
def Ppa(i0:Nat,i1:Nat)->Nat: ...
def Pal(i0:Nat,i1:Nat,i2:Nat)->Real: ...
def Pla(i0:Nat)->Nat: ...
def Pq0()->Nat: ...
def PqI(i0:Nat)->Nat: ...
def PqJ(i0:Nat)->Nat: ...
def Pwt(i0:Nat)->Nat: ...
def Pt0()->Nat: ...
def PtI(i0:Nat)->Nat: ...
def PtJ(i0:Nat)->Nat: ...
def Pti(i0:Nat,i1:Nat)->Nat: ...
def Fx(i0:Nat,i1:Nat)->Real: ...
def Tm(i0:Nat,i1:Nat)->Real: ...
def hn(i0:Nat)->Nat: ...
def hp(i0:Nat,i1:Nat)->Nat: ...
def hv(i0:Nat,i1:Nat)->Real: ...
def ng(i0:Nat)->Nat: ...
def ja(i0:Nat,i1:Nat)->Nat: ...
def jb(i0:Nat,i1:Nat)->Nat: ...
def Wm(i0:Nat,i1:Nat,i2:Nat)->Real: ...
def A0(i0:Nat,i1:Nat,i2:Nat)->Real: ...
def dj0(i0:Nat,i1:Nat)->Real: ...
def gd(i0:Nat,i1:Nat,i2:Nat)->Real: ...
def ju(i0:Nat,i1:Nat)->Nat: ...
def et0(i0:Nat)->Real: ...
def de(i0:Nat,i1:Nat)->Nat: ...
def nD0()->Nat: ...
def pen(i0:Nat,i1:Nat)->Real: ...
def Un0()->Nat: ...
def Ur0()->Nat: ...
def Ua(i0:Nat)->Real: ...
def Uc(i0:Nat,i1:Nat)->Real: ...
def Upe(i0:Nat,i1:Nat)->Nat: ...
def Uinv(i0:Nat,i1:Nat)->Nat: ...
def Ucg(i0:Nat,i1:Nat)->Nat: ...
def Ucl(i0:Nat,i1:Nat)->Nat: ...
def Ufl(i0:Nat,i1:Nat)->Nat: ...
def Urep(i0:Nat,i1:Nat)->Nat: ...
def UC0(i0:Nat,i1:Nat)->Real: ...
def Usc(i0:Nat)->Real: ...
def Upa(i0:Nat,i1:Nat)->Nat: ...
def Ual(i0:Nat,i1:Nat,i2:Nat)->Real: ...
def Ula(i0:Nat)->Nat: ...
def Uq0()->Nat: ...
def UqI(i0:Nat)->Nat: ...
def UqJ(i0:Nat)->Nat: ...
def Uwt(i0:Nat)->Nat: ...
def Ut0()->Nat: ...
def UtI(i0:Nat)->Nat: ...
def UtJ(i0:Nat)->Nat: ...
def Uti(i0:Nat,i1:Nat)->Nat: ...
def ueps()->Real: ...
def key(i0:Nat)->Nat: ...
def tag(i0:Nat)->Nat: ...
def val(i0:Nat)->Real: ...
def bst(i0:Nat)->Nat: ...
def mu(i0:Nat)->Real: ...
def nu(i0:Nat)->Real: ...
def Aq(i0:Nat,i1:Nat)->Real: ...
def dl(i:Nat,j:Nat)->Real: return real(1) if i==j else real(0)
assert Nc(0,0)==-635 and Nc(0,1)==263 and Nc(0,2)==-1533 and Nc(1,0)==-1533 and Nc(1,1)==-635 and Nc(1,2)==263 and Nc(2,0)==263 and Nc(2,1)==-1533 and Nc(2,2)==-635 and Nc(3,0)==635 and Nc(3,1)==1533 and Nc(3,2)==-263 and Nc(4,0)==-263 and Nc(4,1)==635 and Nc(4,2)==1533 and Nc(5,0)==1533 and Nc(5,1)==-263 and Nc(5,2)==635 # nuc
spi=sqrt(pi)
def sqr(x:Real)->Real: return x*x
def gvol(p:Real)->Real: return pi/p*sqrt(pi/p)
def ov(a:Real,b:Real,d:Real)->Real: return exp(-(a*b/(a+b))*d)*gvol(a+b)
def tk(a:Real,b:Real,d:Real)->Real: return ov(a,b,d)*(a*b/(a+b)*(3-2*(a*b/(a+b))*d))
def tt(a:Real,b:Real,d:Real)->Real: return ov(a,b,d)*((a*b/(a+b))**2*(15-20*(a*b/(a+b))*d+4*(a*b/(a+b)*d)**2))
def o3(a:Real,b:Real,u:Real,d:Real,x:Real,y:Real)->Real: return exp(-(a*b*d+u*(a*x+b*y))/(a+b+u))*gvol(a+b+u)
def u3(a:Real,b:Real,d:Real,x:Real,y:Real)->Real: return sum((uc(l)*o3(a,b,ub(l),d,x,y)) for l in range(33))
def t3(a:Real,b:Real,d:Real,x:Real,y:Real)->Real: return sum((uc(l)*(o3(a,b,ub(l),d,x,y)*(3*a*(b+ub(l))/(a+b+ub(l))-2*a**2*((b+ub(l))*(b*d+ub(l)*x)-b*ub(l)*y)/(a+b+ub(l))**2))) for l in range(33))
def o4(t:Real,x:Real)->Real: return exp(x/t)/(t*sqrt(t))
def u4i(p:Real,x:Real,y:Real)->Real: return sum((uc(l)*o4(p+ub(l),x-ub(l)*y)) for l in range(33))
def u4(p:Real,q:Real,x:Real,y:Real,d:Real)->Real: return pi*spi*sum((uc(l)*u4i(p+ub(l),-q-ub(l)*x,y+ub(l)*d)) for l in range(33))
def bo1(y:Real)->Real: return spi/2*erf(y)/y
def boy(x:Real)->Real: return boys(0,x) if x<0.000001 else bo1(sqrt(x))
def kern(m:Nat,p:Real,d:Real)->Real: return ((1+2*(p*d))*boy(p*d)+exp(-(p*d)))/(spi*sqrt(p)) if m==0 else 2*sqrt(p)/spi*boy(p*d)
@table(120001)
def rg(i:Nat)->Real: return 0.0000001*exp(i/4400)
def uu(r:Real)->Real: return sum((uc(l)*exp(-ub(l)*r**2)) for l in range(33))
def uv(r:Real)->Real: return sum((uc(l)*exp(-ub(l)*r**2)*ub(l)) for l in range(33))
assert all((0<=ub(l) and 0<=uc(l)) for l in range(33)) # u0
assert ub(0)==0 and 1/rg(120000)<=uc(0) and uu(rg(120000))<=0.001 and uu(0)<=30000000000 # u1
assert all((1/rg(i)<=uu(rg(i)) and 1/rg(i+1)<=uu(rg(i))-uv(rg(i))*(rg(i+1)**2-rg(i)**2) and uu(rg(i))<=1.002/rg(i+1)+0.001+0.0003/rg(i+1)**2) for i in range(120000)) # u2
def cls(x:Nat)->Nat: return x%2+2*(x//8%2) if x<100 else 4
assert all((sum((chi(s,g)*chi(t,g)) for g in range(4))==(4 if s==t else 0)) for s in range(4) for t in range(4)) # chi
@table(6,6)
def Nd(c:Nat,e:Nat)->Real: return sum(((Nc(c,k)-Nc(e,k))**2) for k in range(3))

Xn=Xn0()
Xr=Xr0()
@table(Xn,Xn)
def Xd(i:Nat,j:Nat)->Real: return sum(((Xc(i,k)-Xc(j,k))**2) for k in range(3))
assert all((0<Xa(i)) for i in range(Xn)) # Xpos
assert all((Xpe(g,i)<Xn and Xa(Xpe(g,i))==Xa(i) and Xinv(g,Xpe(g,i))==i) for g in range(12) for i in range(Xn)) # Xperm
assert all((Xd(Xpe(g,i),Xpe(g,j))==Xd(i,j)) for g in range(12) for i in range(Xn) for j in range(Xn)) # Xdist
assert all((Xcg(i,j)<12 and Xfl(i,j)<2 and Xrep(Xcl(i,j),Xfl(i,j))==Xpe(Xcg(i,j),i) and Xrep(Xcl(i,j),1-Xfl(i,j))==Xpe(Xcg(i,j),j)) for i in range(Xn) for j in range(Xn)) # Xcls
@table(Xn,Xn)
def XS(i:Nat,j:Nat)->Real: return ov(Xa(i),Xa(j),Xd(i,j)/1000000)
@table(Xn,6)
def Xdn(i:Nat,c:Nat)->Real: return sum(((Xc(i,k)-Nc(c,k))**2) for k in range(3))

assert all((npe(g,c)<6 and all((Nd(npe(g,c),npe(g,e))==Nd(c,e)) for e in range(6)) and all((Xdn(Xpe(g,i),npe(g,c))==Xdn(i,c)) for i in range(Xn))) for g in range(12) for c in range(6)) # np
def XUf(i:Nat,j:Nat,c:Nat)->Real: return u3(Xa(i),Xa(j),Xd(i,j)/1000000,Xdn(i,c)/1000000,Xdn(j,c)/1000000)
def XTf(i:Nat,j:Nat,c:Nat)->Real: return t3(Xa(i),Xa(j),Xd(i,j)/1000000,Xdn(i,c)/1000000,Xdn(j,c)/1000000)
def XVf(i:Nat,j:Nat,c:Nat,e:Nat)->Real: return u4(Xa(i)+Xa(j),Xa(i)*Xa(j)*(Xd(i,j)/1000000),Xa(i)*(Xdn(i,c)/1000000)+Xa(j)*(Xdn(j,c)/1000000),Xa(i)*(Xdn(i,e)/1000000)+Xa(j)*(Xdn(j,e)/1000000),Nd(c,e)/1000000)
@table(Xr,2,6)
def XUt(r:Nat,f:Nat,c:Nat)->Real: return XUf(Xrep(r,f),Xrep(r,1-f),c)
@table(Xr,2,6)
def XTt(r:Nat,f:Nat,c:Nat)->Real: return XTf(Xrep(r,f),Xrep(r,1-f),c)
@table(Xr,6,6)
def XVt(r:Nat,c:Nat,e:Nat)->Real: return XVf(Xrep(r,0),Xrep(r,1),c,e) if e<=c else 0
def XVs(r:Nat,c:Nat,e:Nat)->Real: return XVt(r,c,e) if e<=c else XVt(r,e,c)
def XU(i:Nat,j:Nat,c:Nat)->Real: return XUt(Xcl(i,j),Xfl(i,j),npe(Xcg(i,j),c))
def XT(i:Nat,j:Nat,c:Nat)->Real: return XTt(Xcl(i,j),Xfl(i,j),npe(Xcg(i,j),c))
def XV(i:Nat,j:Nat,c:Nat,e:Nat)->Real: return XVs(Xcl(i,j),npe(Xcg(i,j),c),npe(Xcg(i,j),e))
@table(Xn,Xn)
def Xtk(i:Nat,j:Nat)->Real: return tk(Xa(i),Xa(j),Xd(i,j)/1000000)
@table(Xn,Xn)
def Xtt(i:Nat,j:Nat)->Real: return tt(Xa(i),Xa(j),Xd(i,j)/1000000)
kap=0.9999952
@table(6,Xn,Xn)
def XK(c:Nat,i:Nat,j:Nat)->Real: return kap*Xtk(j,i)-6*XU(i,j,c)+0.381*XS(i,j)
@table(6,6,Xn,Xn)
def XG(c:Nat,e:Nat,i:Nat,j:Nat)->Real: return kap*(kap*Xtt(i,j)-6*XT(i,j,e)+0.381*Xtk(i,j))-6*(kap*XT(j,i,c)-6*XV(i,j,c,e)+0.381*XU(j,i,c))+0.381*XK(e,i,j)
@table(6,Xn,Xn)
def XR(e:Nat,i:Nat,j:Nat)->Real: return 1/6*sum((XG(c,e,i,j)) for c in range(6))+0.039*XK(e,i,j)
@table(Xn,Xn)
def XB(i:Nat,j:Nat)->Real: return 1/6*sum((XK(c,i,j)) for c in range(6))+0.039*XS(i,j)
@table(Xn,Xn)
def XM(i:Nat,j:Nat)->Real: return 1/6*sum((XR(c,i,j)) for c in range(6))+0.039*XB(j,i)
@table(6,91,Xn)
def hx(c:Nat,t:Nat,i:Nat)->Real: return hx0(t,hperm(c,i))
@table(546,Xn)
def hm(t:Nat,i:Nat)->Real: return hm0(t%91,hperm(t//91,i))
@table(6,91,Xn)
def KX(c:Nat,t:Nat,i:Nat)->Real: return sum((hx(c,t,j)*XK(c,i,j)) for j in range(Xn))
@table(6,91,91)
def XKX(c:Nat,t:Nat,u:Nat)->Real: return sum((hx(c,t,i)*KX(c,u,i)) for i in range(Xn))
assert all((psd(91,lambda t,u:-XKX(c,t,u)-dl(t,u))) for c in range(6)) # x1
@table(6,546,Xn)
def GX(c:Nat,u:Nat,i:Nat)->Real: return sum((hx(u//91,u%91,j)*XG(c,u//91,i,j)) for j in range(Xn)) if c<=u//91 else 0
@table(546,546)
def XGX(t:Nat,u:Nat)->Real: return sum((hx(t//91,t%91,i)*GX(t//91,u,i)) for i in range(Xn)) if t<=u else 0
@table(546,Xn)
def RX(u:Nat,i:Nat)->Real: return sum((hx(u//91,u%91,j)*XR(u//91,i,j)) for j in range(Xn))-1/2*sum((hm(u,j)*XM(i,j)) for j in range(Xn))
@table(546,546)
def MRX(t:Nat,u:Nat)->Real: return sum((hm(t,i)*RX(u,i)) for i in range(Xn))
assert psd(546,lambda t,u:0.234*dl(t,u)-((XGX(t,u) if t<=u else XGX(u,t))-MRX(t,u)-MRX(u,t))) # x2
@table(87,Xn)
def BZ(z:Nat,i:Nat)->Real: return sum((hz(z,j)*XB(i,j)) for j in range(Xn))
assert psd(Xn,lambda i,j:XB(i,j)+sum((BZ(z,i)*BZ(z,j)) for z in range(87))-0.000000000000000000000000000001*dl(i,j)) # x3
@table(87,Xn)
def MZ(z:Nat,i:Nat)->Real: return sum((hz(z,j)*XM(i,j)) for j in range(Xn))
@table(87,87)
def ZZ(y:Nat,z:Nat)->Real: return sum((hz(y,i)*MZ(z,i)) for i in range(Xn))

Pn=Pn0()
Pr=Pr0()
@table(Pn,Pn)
def Pd(i:Nat,j:Nat)->Real: return sum(((Pc(i,k)-Pc(j,k))**2) for k in range(3))
assert all((0<Pa(i)) for i in range(Pn)) # Ppos
assert all((Ppe(g,i)<Pn and Pa(Ppe(g,i))==Pa(i) and Pinv(g,Ppe(g,i))==i) for g in range(12) for i in range(Pn)) # Pperm
assert all((Pd(Ppe(g,i),Ppe(g,j))==Pd(i,j)) for g in range(12) for i in range(Pn) for j in range(Pn)) # Pdist
assert all((Pcg(i,j)<12 and Pfl(i,j)<2 and Prep(Pcl(i,j),Pfl(i,j))==Ppe(Pcg(i,j),i) and Prep(Pcl(i,j),1-Pfl(i,j))==Ppe(Pcg(i,j),j)) for i in range(Pn) for j in range(Pn)) # Pcls
@table(Pn,Pn)
def PS(i:Nat,j:Nat)->Real: return ov(Pa(i),Pa(j),Pd(i,j)/1000000)
@table(Pn,6)
def Pdn(i:Nat,c:Nat)->Real: return sum(((Pc(i,k)-Nc(c,k))**2) for k in range(3))

Pq=Pq0()
Pt=Pt0()
@table(Pt)
def Ppp(t:Nat)->Real: return Pa(PtI(t))+Pa(PtJ(t))
@table(Pt)
def Ppk(t:Nat)->Real: return PS(PtI(t),PtJ(t))
@table(Pt,3)
def Ppc(t:Nat,k:Nat)->Real: return (Pa(PtI(t))*(Pc(PtI(t),k)/1000)+Pa(PtJ(t))*(Pc(PtJ(t),k)/1000))/Ppp(t)
assert all(((PtI(Pti(i,j))==i and PtJ(Pti(i,j))==j) or (PtI(Pti(i,j))==j and PtJ(Pti(i,j))==i)) for i in range(Pn) for j in range(Pn)) # Ptri
def PEf(t:Nat,u:Nat)->Real: return Ppk(t)*Ppk(u)*kern(0,Ppp(t)*Ppp(u)/(Ppp(t)+Ppp(u)),sqr(Ppc(t,0)-Ppc(u,0))+sqr(Ppc(t,1)-Ppc(u,1))+sqr(Ppc(t,2)-Ppc(u,2)))
@table(Pr,Pt)
def PEt(r:Nat,u:Nat)->Real: return PEf(Pti(Prep(r,0),Prep(r,1)),u)
def PE(i:Nat,j:Nat,k:Nat,l:Nat)->Real: return PEt(Pcl(i,j),Pti(Ppe(Pcg(i,j),k),Ppe(Pcg(i,j),l)))
@table(209,Pn)
def PC(a:Nat,i:Nat)->Real: return Psc(a)*PC0(a,i)
assert all((PC0(a,Ppe(g,i))==chi(cls(Pla(a)),g)*PC0(a,i)) for a in range(209) for g in range(4) for i in range(Pn)) # Psym
assert all((chi(cls(Pla(a)+Pla(b)),g)==chi(cls(Pla(a)),g)*chi(cls(Pla(b)),g)) for a in range(209) for b in range(209) for g in range(4)) # Pchi
assert all((cls(Pla(a)+Pla(b))<4) for a in range(209) for b in range(209)) # Plab
assert all((Ppa(a,u)<51) for a in range(51) for u in range(2)) # Ppar
assert all((PC0(a,i)==sum((Pal(g,a,u)*PC0(Ppa(a,u),Ppe(g,i))) for u in range(2))) for a in range(51) for g in range(12) for i in range(Pn)) # Prot
@table(209,Pn)
def PCt(a:Nat,i:Nat)->Real: return PC0(a,i)
@table(Pr,20,Pn)
def PH1(r:Nat,a:Nat,l:Nat)->Real: return sum((PCt(a,k)*PEt(r,Pti(l,k))) for k in range(Pn))
@table(Pr,20,51)
def PH2(r:Nat,a:Nat,c:Nat)->Real: return sum((PCt(c,l)*PH1(r,a,l)) for l in range(Pn))
def PH3(a:Nat,c:Nat,i:Nat,j:Nat)->Real: return Psc(a)*Psc(c)*sum((Pal(Pcg(i,j),a,u)*Pal(Pcg(i,j),c,v)*PH2(Pcl(i,j),Ppa(a,u),Ppa(c,v))) for u in range(2) for v in range(2))
@table(20,51,Pq)
def PH4(a:Nat,c:Nat,q:Nat)->Real: return Pwt(q)/2*PH3(a,c,PqI(q),PqJ(q))
@table(51,51,Pq)
def PDn(b:Nat,d:Nat,q:Nat)->Real: return PC(b,PqI(q))*PC(d,PqJ(q))+PC(b,PqJ(q))*PC(d,PqI(q))
def PJ(a:Nat,c:Nat,b:Nat,d:Nat)->Real: return sum((PH4(a,c,q)*PDn(b,d,q)) for q in range(Pq)) if cls(Pla(a)+Pla(c))==cls(Pla(b)+Pla(d)) else 0
assert all((Pc(Ppe(3,i),0)==-Pc(i,0) and Pc(Ppe(3,i),1)==-Pc(i,2) and Pc(Ppe(3,i),2)==-Pc(i,1)) for i in range(Pn)) # Pc2
assert all((PqI(q)<Pn and PqJ(q)<Pn) for q in range(Pq)) # Pqlt
@table(Pq,4)
def PhI(q:Nat,g:Nat)->Nat: return Ppe(g,PqI(q))
@table(Pq,4)
def PhJ(q:Nat,g:Nat)->Nat: return Ppe(g,PqJ(q))
assert all((sum(((Pwt(q) if PhI(q,g)==i and PhJ(q,g)==j else 0)+(Pwt(q) if PhJ(q,g)==i and PhI(q,g)==j else 0)) for q in range(Pq) for g in range(4))==8) for i in range(Pn) for j in range(Pn)) # Pcnt
@table(209,Pn)
def PS1(b:Nat,i:Nat)->Real: return sum((PC(b,j)*PS(i,j)) for j in range(Pn))
@table(209,209)
def PS2(a:Nat,b:Nat)->Real: return sum((PC(a,i)*PS1(b,i)) for i in range(Pn))

def PXd(i:Nat,j:Nat)->Real: return sum(((Pc(i,k)-Xc(j,k))**2) for k in range(3))/1000000
@table(Pn,Xn)
def PB(i:Nat,j:Nat)->Real: return 1/6*sum((kap*tk(Xa(j),Pa(i),PXd(i,j))-6*u3(Pa(i),Xa(j),PXd(i,j),Pdn(i,c)/1000000,Xdn(j,c)/1000000)+0.381*ov(Pa(i),Xa(j),PXd(i,j))) for c in range(6))+0.039*ov(Pa(i),Xa(j),PXd(i,j))
@table(87,Pn)
def PZ(z:Nat,i:Nat)->Real: return sum((hz(z,j)*PB(i,j)) for j in range(Xn))
@table(209,87)
def CZ(a:Nat,z:Nat)->Real: return sum((PC(a,i)*PZ(z,i)) for i in range(Pn))
@table(296,296)
def GW(t:Nat,u:Nat)->Real: return (PS2(t,u) if u<209 else CZ(t,u-209)) if t<209 else (CZ(u,t-209) if u<209 else ZZ(t-209,u-209))
def Fm(a:Nat,t:Nat)->Real: return dl(a,t) if a<209 else Fx(a-209,t)
@table(215,296)
def GF(b:Nat,t:Nat)->Real: return sum((Fm(b,u)*GW(t,u)) for u in range(296))
assert psd(215,lambda a,b:dl(a,b)-sum((Fm(a,t)*GF(b,t)) for t in range(296))) # gram
@table(215,215)
def hh(a:Nat,p:Nat)->Real: return sum((hv(a,j)*dl(hp(a,j),p)) for j in range(hn(a)))
@table(296,296)
def GT(b:Nat,t:Nat)->Real: return sum((Tm(b,u)*GW(t,u)) for u in range(296))
@table(215,296)
def HF(a:Nat,u:Nat)->Real: return sum((Fm(b,u)*hh(a,b)) for b in range(215))
def Qm(t:Nat,u:Nat)->Real: return dl(t,u)+(Aq(t,u) if t<209 and 209<=u else 0)
@table(296,296)
def DM(t:Nat,u:Nat)->Real: return (0 if t<209 else dl(t,u))+sum((Fm(a,t)*HF(a,u)) for a in range(215))
@table(296,296)
def DQ(b:Nat,t:Nat)->Real: return sum((Qm(b,u)*DM(t,u)) for u in range(296))
@table(296,296)
def TQ(t:Nat,u:Nat)->Real: return sum((Tm(t,v)*Qm(u,v)) for v in range(296))
assert psd(296,lambda t,u:0.12*(2*TQ(t,u)-sum((Tm(t,v)*GT(u,v)) for v in range(296)))-sum((Qm(t,v)*DQ(u,v)) for v in range(296))) # dom
def la(a:Nat)->Nat: return Pla(a) if a<215 else 100
assert all((Pla(a)<10 and all((hp(a,j)<215 and la(hp(a,j))==la(a)) for j in range(hn(a))) and all((hh(a,p)==hh(p,a)) for p in range(215))) for a in range(215)) # la
assert all((Pla(a)%8<2) for a in range(215)) # lb
assert all((2<u%8 or 2<v%8 or (w<100 and (18<w or 2<w%8)) or cls(u)!=cls(v) or cls(u+w)==cls(v+w)) for u in range(19) for v in range(19) for w in range(201)) # cls
assert all((ja(s,j)<51 and jb(s,j)<51 and cls(Pla(ja(s,j))+Pla(jb(s,j)))==s) for s in range(4) for j in range(ng(s))) # un
def Gd(s:Nat,j:Nat,a:Nat,b:Nat)->Real: return gd(j,a,b)-gd(j,b,a) if a<209 and b<209 and cls(Pla(a)+Pla(b))==s else 0
def Ga(s:Nat,j:Nat,a:Nat,b:Nat)->Real: return Gd(s,j,a,b) if j<20 else dl(ja(s,j),a)*dl(jb(s,j),b)-dl(jb(s,j),a)*dl(ja(s,j),b)
@table(4,20,215,215)
def Gt(s:Nat,j:Nat,a:Nat,b:Nat)->Real: return Gd(s,j,a,b)
@table(4,20,Pn,209)
def G1(s:Nat,j:Nat,k:Nat,a:Nat)->Real: return sum((Gt(s,j,a,b)*PC(b,k)) for b in range(209))
def Gp(s:Nat,j:Nat,i:Nat,k:Nat)->Real: return sum((PC(a,i)*G1(s,j,k,a)) for a in range(209)) if j<20 else PC(ja(s,j),i)*PC(jb(s,j),k)-PC(jb(s,j),i)*PC(ja(s,j),k)
@table(4,245,Pq)
def Gq(s:Nat,j:Nat,q:Nat)->Real: return Pwt(q)*Gp(s,j,PqI(q),PqJ(q))
@table(4,Pq,Pq)
def Es(s:Nat,r:Nat,q:Nat)->Real: return sum((chi(s,g)*(PE(PhI(q,g),PqI(r),PhJ(q,g),PqJ(r))-PE(PhJ(q,g),PqI(r),PhI(q,g),PqJ(r)))) for g in range(4))
@table(4,20,Pq)
def Kq(s:Nat,j:Nat,r:Nat)->Real: return sum((Gq(s,j,q)*Es(s,r,q)) for q in range(Pq))/8
def Rd(s:Nat,j:Nat,k:Nat)->Real: return sum((Kq(s,j,q)*Gq(s,k,q)) for q in range(Pq))
@table(4,245,245)
def Rt(s:Nat,j:Nat,k:Nat)->Real: return (Rd(s,j,k) if j<20 else 2*(PJ(ja(s,j),ja(s,k),jb(s,j),jb(s,k))-PJ(ja(s,j),jb(s,k),jb(s,j),ja(s,k)))) if j<=k and k<ng(s) else 0
def Rm(s:Nat,j:Nat,k:Nat)->Real: return Rt(s,j,k) if j<=k else Rt(s,k,j)
@table(4,245,245)
def RW(s:Nat,j:Nat,u:Nat)->Real: return sum((Wm(s,k,u)*Rm(s,j,k)) for k in range(ng(s)))
assert all((Wm(s,j,k)==Wm(s,k,j)) for s in range(4) for j in range(ng(s)) for k in range(ng(s))) # ws
assert all((psd(ng(s),lambda t,u:Wm(s,t,u)-sum((Wm(s,j,t)*RW(s,j,u)) for j in range(ng(s))))) for s in range(4)) # baz
def et(a:Nat)->Real: return et0(min(a,51))
assert et0(51)<=0 and psd(215,lambda a,b:hh(a,b)-et(a)*dl(a,b)) # et
def msk(s:Nat,j:Nat)->Real: return 1 if 20<=j and ja(s,j)<20 and jb(s,j)<20 else 0
def Am(s:Nat,j:Nat,k:Nat)->Real: return msk(s,j)*msk(s,k)*A0(s,j,k)
def dj(s:Nat,j:Nat)->Real: return 0 if j<20 else dj0(s,j)
assert all((psd(ng(s),lambda j,k:A0(s,j,k)) and psd(ng(s),lambda j,k:Wm(s,j,k)-Am(s,j,k)-dj(s,j)*dl(j,k))) for s in range(4)) # ro
@table(20,20,4,245)
def Gs(a:Nat,b:Nat,s:Nat,j:Nat)->Real: return Ga(s,j,a,b)
@table(20,20,4,245)
def A3(p:Nat,q:Nat,s:Nat,j:Nat)->Real: return sum((Am(s,j,k)*Gs(p,q,s,k)) for k in range(ng(s)))
@table(20,20,20,20)
def A4(a:Nat,b:Nat,p:Nat,q:Nat)->Real: return sum((Gs(a,b,s,j)*A3(p,q,s,j)) for s in range(4) for j in range(ng(s)))
def d1(a:Nat,b:Nat)->Real: return sum((dj(s,j)*(dl(ja(s,j),a)*dl(jb(s,j),b))) for s in range(4) for j in range(ng(s)))
@table(52,52)
def d2(a:Nat,b:Nat)->Real: return 2*(d1(a,b)+d1(b,a))
def dg4(a:Nat,b:Nat,c:Nat,d:Nat)->Real: return et(a)+et(b)+et(c)+et(d)+d2(a,b)+d2(a,c)+d2(a,d)+d2(b,c)+d2(b,d)+d2(c,d)
rho=5.0369
lam=0.169249
assert all((not((a<b or b==51) and (b<c or c==51) and (c<d or d==51) and 20<=d) or 0<=dg4(a,b,c,d)+rho) for a in range(52) for b in range(52) for c in range(52) for d in range(52)) # pt
def sh(a:Nat,b:Nat,c:Nat,d:Nat)->Real: return rho if cls(la(a)+la(b)+la(c)+la(d))==1 else rho+lam
def A5(a:Nat,b:Nat,c:Nat,d:Nat,p:Nat,q:Nat,r:Nat,s:Nat)->Real: return (A4(a,b,p,q) if c==r and d==s else 0)-(A4(a,b,p,q) if d==r and c==s else 0)
def A6(p:Nat,q:Nat,r:Nat,s:Nat,a:Nat,b:Nat,c:Nat,d:Nat)->Real: return (A5(a,b,c,d,p,q,r,s)-A5(a,b,c,d,p,r,q,s)+A5(a,b,c,d,p,s,q,r)+A5(a,b,c,d,q,r,p,s)-A5(a,b,c,d,q,s,p,r)+A5(a,b,c,d,r,s,p,q))
def A7(p:Nat,q:Nat,r:Nat,s:Nat,a:Nat,b:Nat,c:Nat,d:Nat)->Real: return (A6(p,q,r,s,a,b,c,d)-A6(p,q,r,s,a,c,b,d)+A6(p,q,r,s,a,d,b,c)+A6(p,q,r,s,b,c,a,d)-A6(p,q,r,s,b,d,a,c)+A6(p,q,r,s,c,d,a,b))
nD=nD0()
assert all((de(n,0)<de(n,1) and de(n,1)<de(n,2) and de(n,2)<de(n,3) and de(n,3)<20) for n in range(nD)) # det
def par(a:Nat)->Real: return chi(cls(Pla(a)),3)
assert all((par(a)*par(b)*par(c)*par(d)==1 or sum((dl(de(n,3),d)*(dl(de(n,2),c)*(dl(de(n,1),b)*dl(de(n,0),a)))) for n in range(nD))==1) for d in range(20) for c in range(d) for b in range(c) for a in range(b)) # dcnt
assert all((not(cls(la(a)+la(b)+la(c)+la(d))==1) or par(a)*par(b)*par(c)*par(d)<0) for a in range(20) for b in range(20) for c in range(20) for d in range(20)) # pin
assert psd(nD,lambda n,m:2*A7(de(m,0),de(m,1),de(m,2),de(m,3),de(n,0),de(n,1),de(n,2),de(n,3))+(dg4(de(n,0),de(n,1),de(n,2),de(n,3))+sh(de(n,0),de(n,1),de(n,2),de(n,3)))*dl(n,m)+sum((pen(z,n)*pen(z,m)) for z in range(2))) # big
def sg(a:Nat,b:Nat)->Real: return real(1) if a<b else (-1 if b<a else 0)
def fnd(b:Nat,t:Nat)->Nat: return sum((bst(b)+j+1 if tag(bst(b)+j)==t else 0) for j in range(bst(b+1)-bst(b)))
def loc(k:Nat)->Nat: return fnd(k%1048576,k//1048576%4294967296)
def xs(n:Nat,a:Nat,b:Nat,c:Nat,d:Nat)->Real: return 0 if n==0 else val(n-1)*(sg(a,b)*sg(a,c)*sg(a,d)*sg(b,c)*sg(b,d)*sg(c,d))
def xr(v:Nat,a:Nat,b:Nat,c:Nat,d:Nat)->Real: return xs(loc(key(215+v)+(key(a)+key(b)+key(c)+key(d))),a,b,c,d)
def xx(v:Nat,a:Nat,b:Nat,c:Nat,d:Nat)->Real: return xr(v,a,b,c,d) if cls(la(a)+la(b)+la(c)+la(d))==1 else 0
def act(c:Nat,d:Nat)->Nat: return cls(la(c)+la(d)+1)
assert all((not(cls(la(a)+la(b)+la(c)+la(d))==1) or act(c,d)==cls(Pla(a)+Pla(b))) for a in range(215) for b in range(215) for c in range(215) for d in range(215)) # act
@table(2,215,215,215)
def nzb(v:Nat,c:Nat,d:Nat,b:Nat)->Nat: return sum((0 if xx(v,a,b,c,d)==0 else a+1) for a in range(b)) if c<d else 1
def Td(v:Nat,s:Nat,j:Nat,c:Nat,d:Nat)->Real: return 2*sum((sum((Gt(s,j,a,b)*xr(v,a,b,c,d) if cls(la(a)+la(b)+la(c)+la(d))==1 else 0) for a in range(min(b,nzb(v,c,d,b))))) for b in range(215))
@table(2,215,215,245)
def Tt(v:Nat,c:Nat,d:Nat,j:Nat)->Real: return (Td(v,act(c,d),j,c,d) if j<20 else 2*xx(v,ja(act(c,d),j),jb(act(c,d),j),c,d)) if c<d else 0
@table(2,215,215,245)
def Wt(v:Nat,c:Nat,d:Nat,j:Nat)->Real: return sum((Wm(act(c,d),j,k)*Tt(v,c,d,k)) for k in range(ng(act(c,d)))) if c<d else 0
@table(209,209,20)
def Gy(a:Nat,b:Nat,j:Nat)->Real: return Gd(cls(Pla(a)+Pla(b)),j,a,b)
assert all((j<20 or Ga(cls(Pla(a)+Pla(b)),j,a,b)==dl(ju(a,b),j)) for b in range(209) for a in range(b) for j in range(ng(cls(Pla(a)+Pla(b))))) # ju
assert all((ju(a,b)<ng(cls(Pla(a)+Pla(b))) and 20<=ng(cls(Pla(a)+Pla(b)))) for b in range(209) for a in range(b)) # jv
def Y1(v:Nat,a:Nat,b:Nat,c:Nat,d:Nat)->Real: return sum((Gy(a,b,j)*Wt(v,c,d,j)) for j in range(20))+(0 if ju(a,b)<20 else Wt(v,c,d,ju(a,b)))
def Yy(v:Nat,a:Nat,b:Nat,c:Nat,d:Nat)->Real: return Y1(v,a,b,c,d) if a<209 and b<209 else 0
def hX(v:Nat,a:Nat,b:Nat,c:Nat,d:Nat)->Real: return sum((hv(a,j)*xx(v,hp(a,j),b,c,d)) for j in range(hn(a)))
def rr(v:Nat,a:Nat,b:Nat,c:Nat,d:Nat)->Real: return hX(v,a,b,c,d)-hX(v,b,a,c,d)+hX(v,c,a,b,d)-hX(v,d,a,b,c)+(Yy(v,a,b,c,d)-Yy(v,a,c,b,d)+Yy(v,a,d,b,c)+Yy(v,b,c,a,d)-Yy(v,b,d,a,c)+Yy(v,c,d,a,b))+rho*xx(v,a,b,c,d)
@table(2,2)
def LK(u:Nat,v:Nat)->Real: return sum(((0 if xx(u,a,b,c,d)==0 else xx(u,a,b,c,d)*rr(v,a,b,c,d)) if cls(la(a)+la(b)+la(c)+la(d))==1 else 0) for d in range(215) for c in range(d) for b in range(c) for a in range(b))
@table(2,2)
def LS(u:Nat,v:Nat)->Real: return sum((xx(u,a,b,c,d)*xx(v,a,b,c,d) if cls(la(a)+la(b)+la(c)+la(d))==1 else 0) for d in range(215) for c in range(d) for b in range(c) for a in range(b))
@table(2)
def LR(v:Nat)->Real: return sum((sqr(rr(v,a,b,c,d)-mu(v)*xx(v,a,b,c,d)) if cls(la(a)+la(b)+la(c)+la(d))==1 else 0) for d in range(215) for c in range(d) for b in range(c) for a in range(b))
assert psd(2,lambda u,v:-LK(u,v)-nu(u)**2*dl(u,v)) # l1
assert 0<nu(0) and 0<nu(1) and psd(2,lambda u,v:(lam*nu(u)**2-(1.1 if u==0 else 11)*LR(u))*dl(u,v)-(mu(u)*LK(u,v)+mu(v)*LK(v,u)-mu(u)*mu(v)*LS(u,v))) # l2

Un=Un0()
Ur=Ur0()
@table(Un,Un)
def Ud(i:Nat,j:Nat)->Real: return sum(((Uc(i,k)-Uc(j,k))**2) for k in range(3))
assert all((0<Ua(i)) for i in range(Un)) # Upos
assert all((Upe(g,i)<Un and Ua(Upe(g,i))==Ua(i) and Uinv(g,Upe(g,i))==i) for g in range(12) for i in range(Un)) # Uperm
assert all((Ud(Upe(g,i),Upe(g,j))==Ud(i,j)) for g in range(12) for i in range(Un) for j in range(Un)) # Udist
assert all((Ucg(i,j)<12 and Ufl(i,j)<2 and Urep(Ucl(i,j),Ufl(i,j))==Upe(Ucg(i,j),i) and Urep(Ucl(i,j),1-Ufl(i,j))==Upe(Ucg(i,j),j)) for i in range(Un) for j in range(Un)) # Ucls
@table(Un,Un)
def US(i:Nat,j:Nat)->Real: return ov(Ua(i),Ua(j),Ud(i,j)/1000000)
@table(Un,6)
def Udn(i:Nat,c:Nat)->Real: return sum(((Uc(i,k)-Nc(c,k))**2) for k in range(3))

Uq=Uq0()
Ut=Ut0()
@table(Ut)
def Upp(t:Nat)->Real: return Ua(UtI(t))+Ua(UtJ(t))
@table(Ut)
def Upk(t:Nat)->Real: return US(UtI(t),UtJ(t))
@table(Ut,3)
def Upc(t:Nat,k:Nat)->Real: return (Ua(UtI(t))*(Uc(UtI(t),k)/1000)+Ua(UtJ(t))*(Uc(UtJ(t),k)/1000))/Upp(t)
assert all(((UtI(Uti(i,j))==i and UtJ(Uti(i,j))==j) or (UtI(Uti(i,j))==j and UtJ(Uti(i,j))==i)) for i in range(Un) for j in range(Un)) # Utri
def UEf(t:Nat,u:Nat)->Real: return Upk(t)*Upk(u)*kern(1,Upp(t)*Upp(u)/(Upp(t)+Upp(u)),sqr(Upc(t,0)-Upc(u,0))+sqr(Upc(t,1)-Upc(u,1))+sqr(Upc(t,2)-Upc(u,2)))
@table(Ur,Ut)
def UEt(r:Nat,u:Nat)->Real: return UEf(Uti(Urep(r,0),Urep(r,1)),u)
def UE(i:Nat,j:Nat,k:Nat,l:Nat)->Real: return UEt(Ucl(i,j),Uti(Upe(Ucg(i,j),k),Upe(Ucg(i,j),l)))
@table(60,Un)
def UC(a:Nat,i:Nat)->Real: return Usc(a)*UC0(a,i)
assert all((UC0(a,Upe(g,i))==chi(cls(Ula(a)),g)*UC0(a,i)) for a in range(60) for g in range(4) for i in range(Un)) # Usym
assert all((chi(cls(Ula(a)+Ula(b)),g)==chi(cls(Ula(a)),g)*chi(cls(Ula(b)),g)) for a in range(60) for b in range(60) for g in range(4)) # Uchi
assert all((cls(Ula(a)+Ula(b))<4) for a in range(60) for b in range(60)) # Ulab
assert all((Upa(a,u)<60) for a in range(60) for u in range(2)) # Upar
assert all((UC0(a,i)==sum((Ual(g,a,u)*UC0(Upa(a,u),Upe(g,i))) for u in range(2))) for a in range(60) for g in range(12) for i in range(Un)) # Urot
@table(60,Un)
def UCt(a:Nat,i:Nat)->Real: return UC0(a,i)
@table(Ur,60,Un)
def UH1(r:Nat,a:Nat,l:Nat)->Real: return sum((UCt(a,k)*UEt(r,Uti(l,k))) for k in range(Un))
@table(Ur,60,60)
def UH2(r:Nat,a:Nat,c:Nat)->Real: return sum((UCt(c,l)*UH1(r,a,l)) for l in range(Un))
def UH3(a:Nat,c:Nat,i:Nat,j:Nat)->Real: return Usc(a)*Usc(c)*sum((Ual(Ucg(i,j),a,u)*Ual(Ucg(i,j),c,v)*UH2(Ucl(i,j),Upa(a,u),Upa(c,v))) for u in range(2) for v in range(2))
@table(60,60,Uq)
def UH4(a:Nat,c:Nat,q:Nat)->Real: return Uwt(q)/2*UH3(a,c,UqI(q),UqJ(q))
@table(60,60,Uq)
def UDn(b:Nat,d:Nat,q:Nat)->Real: return UC(b,UqI(q))*UC(d,UqJ(q))+UC(b,UqJ(q))*UC(d,UqI(q))
def UJ(a:Nat,c:Nat,b:Nat,d:Nat)->Real: return sum((UH4(a,c,q)*UDn(b,d,q)) for q in range(Uq)) if cls(Ula(a)+Ula(c))==cls(Ula(b)+Ula(d)) else 0
assert all((Uc(Upe(3,i),0)==-Uc(i,0) and Uc(Upe(3,i),1)==-Uc(i,2) and Uc(Upe(3,i),2)==-Uc(i,1)) for i in range(Un)) # Uc2
assert all((UqI(q)<Un and UqJ(q)<Un) for q in range(Uq)) # Uqlt
@table(Uq,4)
def UhI(q:Nat,g:Nat)->Nat: return Upe(g,UqI(q))
@table(Uq,4)
def UhJ(q:Nat,g:Nat)->Nat: return Upe(g,UqJ(q))
assert all((sum(((Uwt(q) if UhI(q,g)==i and UhJ(q,g)==j else 0)+(Uwt(q) if UhJ(q,g)==i and UhI(q,g)==j else 0)) for q in range(Uq) for g in range(4))==8) for i in range(Un) for j in range(Un)) # Ucnt
@table(60,Un)
def US1(b:Nat,i:Nat)->Real: return sum((UC(b,j)*US(i,j)) for j in range(Un))
@table(60,60)
def US2(a:Nat,b:Nat)->Real: return sum((UC(a,i)*US1(b,i)) for i in range(Un))

@table(Un,Un)
def Uh(i:Nat,j:Nat)->Real: return tk(Ua(j),Ua(i),Ud(j,i)/1000000)-sum((exp(-(Ua(i)*Ua(j)/(Ua(i)+Ua(j)))*(Ud(i,j)/1000000))*(2*pi/(Ua(i)+Ua(j))*boy((Ua(i)+Ua(j))*sum((sqr((Ua(i)*(Uc(i,k)/1000)+Ua(j)*(Uc(j,k)/1000))/(Ua(i)+Ua(j))-Nc(c,k)/1000)) for k in range(3))))) for c in range(6))
@table(60,Un)
def Uh1(b:Nat,i:Nat)->Real: return sum((UC(b,j)*Uh(i,j)) for j in range(Un))
@table(60,60)
def Uh2(a:Nat,b:Nat)->Real: return sum((UC(a,i)*Uh1(b,i)) for i in range(Un))
@table(60,60,60,60)
def UJ1(a:Nat,c:Nat,b:Nat,d:Nat)->Real: return UJ(a,c,b,d) if c<=a and d<=b and b<=a else 0
def UJ2(a:Nat,c:Nat,b:Nat,d:Nat)->Real: return UJ1(a,c,b,d) if b<=a else UJ1(b,d,a,c)
def UJ3(a:Nat,c:Nat,b:Nat,d:Nat)->Real: return UJ2(a,c,b,d) if d<=b else UJ2(a,c,d,b)
def UJ4(a:Nat,c:Nat,b:Nat,d:Nat)->Real: return UJ3(a,c,b,d) if c<=a else UJ3(c,a,b,d)
eup=7.360984
def UK(a:Nat,b:Nat,p:Nat,q:Nat)->Real: return 4*Uh2(a,p)*US2(b,q)+6*UJ4(a,p,b,q)+eup*US2(a,p)*US2(b,q)
assert all((abs(UK(a,b,p,q))<=100 and abs(US2(a,p)*US2(b,q)-dl(a,p)*dl(b,q))<=ueps()) for a in range(60) for b in range(60) for p in range(60) for q in range(60)) # uk
@table(60,60,60,60)
def UA(a:Nat,b:Nat,q:Nat,p:Nat)->Real: return UK(a,b,p,q)-UK(b,a,p,q)-(UK(a,b,q,p)-UK(b,a,q,p))
@table(60,60,60,60)
def Ux(c:Nat,d:Nat,b:Nat,a:Nat)->Real: return xr(2,a,b,c,d) if chi(cls(Ula(a)),3)*chi(cls(Ula(b)),3)*chi(cls(Ula(c)),3)*chi(cls(Ula(d)),3)==-1 else 0
def Uy(a:Nat,b:Nat,c:Nat,d:Nat)->Real: return sum((UA(a,b,q,p)*Ux(c,d,q,p)) for q in range(60) for p in range(q))
assert 2*sum((0 if Ux(c,d,b,a)==0 else Ux(c,d,b,a)*(Uy(a,b,c,d)-Uy(a,c,b,d)+Uy(a,d,b,c)+Uy(b,c,a,d)-Uy(b,d,a,c)+Uy(c,d,a,b))) for d in range(60) for c in range(d) for b in range(c) for a in range(b))+100*ueps()*sum((abs(Ux(c,d,b,a))) for a in range(60) for b in range(60) for c in range(60) for d in range(60))**2<0 # up
enuc=sum((1/sqrt(Nd(e,c)/1000000)) for c in range(6) for e in range(c))
assert 6.0202959<=enuc and enuc<=6.020296 # en
```

## Proof

Comments that start with `-->` or `/->` are Lean's own output: what is new in the first goal and its hypotheses before the next tactic, apart from very long entries. In them, … is a subterm that hasn't changed since that goal or hypothesis was last shown.

```lean
-- Left out here: 30 repetitive declarations (FF, f_nuc, f_u0, …, f_la).
lemma f_lb [FF] :   (∀ «a» ∈ Finset.range (215 : ℕ), (((Numerics.«Pla» «a») % (8 : ℕ)) < (2 : ℕ)))  := by (try simp only [Finset.mem_range]); /-> ⊢ ∀ a < 215, Numerics.Pla a % 8 < 2 -/ exact FF.h.2.2.2.2.2.2.2.2.2.2.2.2.2.2.2.2.2.2.2.2.2.2.2.2.2.2.2.2.2.1

-- Left out here: 31 repetitive declarations (f_cls, f_un, f_ws, …, f_up).
lemma f_en [FF] :   (((6.0202959 : ℝ) ≤ Numerics.«enuc») ∧ (Numerics.«enuc» ≤ (6.020296 : ℝ)))  := by (try simp only [Finset.mem_range]); exact FF.h.2.2.2.2.2.2.2.2.2.2.2.2.2.2.2.2.2.2.2.2.2.2.2.2.2.2.2.2.2.2.2.2.2.2.2.2.2.2.2.2.2.2.2.2.2.2.2.2.2.2.2.2.2.2.2.2.2.2.2.2.2.1
section

open MeasureTheory Real Finset Filter Topology
noncomputable section
abbrev Fn := Space → ℝ
def ek (k : Fin 3) : Space := EuclideanSpace.single k 1
def pd (k : Fin 3) (f : Fn) (x : Space) : ℝ := fderiv ℝ f x (ek k)
lemma nsq (x : Space) : ‖x‖^2 = x 0^2+x 1^2+x 2^2 := by
  simp [EuclideanSpace.norm_sq_eq, Fin.sum_univ_three]
lemma ae0 : ∀ᵐ x : Space, x ≠ 0 := by simp [ae_iff]
lemma icg {α} [MeasureSpace α] {f g : α → ℝ} (h : ∀ x, f x = g x) : ∫ x, f x = ∫ x, g x := by simp only [h]
lemma MeasureTheory.Integrable.cg {α} [MeasurableSpace α] {μ : Measure α} {f g : α → ℝ} (i : Integrable f μ) (h : ∀ x, f x = g x) : Integrable g μ := i.congr (.of_forall h)
def HI {α} [MeasureSpace α] (f : α → ℝ) (v : ℝ) : Prop := Integrable f ∧ ∫ x, f x = v
section
variable {α : Type} [MeasureSpace α] {f g : α → ℝ} {a b : ℝ}
lemma MeasureTheory.Integrable.hi (h : Integrable f) : HI f (∫ x, f x) := ⟨h,rfl⟩
lemma HI.add (h : HI f a) (k : HI g b) : HI (fun x => f x+g x) (a+b) := ⟨h.1.add k.1, by rw [integral_add h.1 k.1,h.2,k.2]⟩
lemma HI.sub (h : HI f a) (k : HI g b) : HI (fun x => f x-g x) (a-b) := ⟨h.1.sub k.1, by rw [integral_sub h.1 k.1,h.2,k.2]⟩
lemma HI.mul (h : HI f a) (c : ℝ) : HI (fun x => c*f x) (c*a) := ⟨h.1.const_mul c, by rw [integral_const_mul,h.2]⟩
lemma HI.sum {ι} (s : Finset ι) {f : ι → α → ℝ} {a : ι → ℝ} (h : ∀ i ∈ s, HI (f i) (a i)) : HI (fun x => ∑ i ∈ s, f i x) (∑ i ∈ s, a i) := …  -- left out, as it's much like another proof
lemma HI.cg (h : HI f a) (k : ∀ x, f x=g x) (e : a=b) : HI g b := by rwa [← funext k,← e]
lemma HI.lea (h : HI f a) (k : HI g b) (l : ∀ᵐ x, f x ≤ g x) : a ≤ b := by rw [← h.2,← k.2]; exact integral_mono_ae h.1 k.1 l
lemma HI.le (h : HI f a) (k : HI g b) (l : ∀ x, f x ≤ g x) : a ≤ b := h.lea k (.of_forall l)
lemma HI.eqa (h : HI f a) (k : HI g b) (l : ∀ᵐ x, f x = g x) : a = b := by rw [← h.2,← k.2]; exact integral_congr_ae l
lemma HI.eq (h : HI f a) (k : HI g b) (l : ∀ x, f x = g x) : a = b := h.eqa k (.of_forall l)
lemma l2i (h : MemLp f 2) (k : MemLp g 2) : Integrable fun x => f x*g x := h.integrable_mul k
end
def BI (f : Fn) : Prop := Integrable f ∧ ∃ C, ∀ x, ‖f x‖ ≤ C
section
variable {f g : Fn}
lemma BI.mi (h : BI f) (k : Integrable g) : Integrable fun x => f x*g x := by
  obtain ⟨C,c⟩ := h.2; /-> C : ℝ;  c : ∀ (x : Space), ‖f x‖ ≤ C -/ exact k.bdd_mul h.1.1 (.of_forall c)
lemma BI.mul (h : BI f) (k : BI g) : BI fun x => f x*g x := by
  obtain ⟨C,c⟩ := h.2; obtain ⟨D,d⟩ := k.2
  --> C : ℝ;  c : ∀ (x : Space), ‖f x‖ ≤ C;  D : ℝ;  d : ∀ (x : Space), ‖g x‖ ≤ D
  exact ⟨h.mi k.1,C*D,fun x => norm_mul_le_of_le (c x) (d x)⟩
lemma BI.add (h : BI f) (k : BI g) : BI fun x => f x+g x := by
  obtain ⟨C,c⟩ := h.2; obtain ⟨D,d⟩ := k.2
  --> C : ℝ;  c : ∀ (x : Space), ‖f x‖ ≤ C;  D : ℝ;  d : ∀ (x : Space), ‖g x‖ ≤ D
  exact ⟨h.1.add k.1,C+D,fun x => norm_add_le_of_le (c x) (d x)⟩
lemma BI.smul (h : BI f) (a : ℝ) : BI fun x => a*f x := by
  obtain ⟨C,c⟩ := h.2
  --> C : ℝ;  c : ∀ (x : Space), ‖f x‖ ≤ C
  exact ⟨h.1.const_mul a,_,fun x => norm_mul_le_of_le le_rfl (c x)⟩
lemma BI.zero : BI fun _ => 0 := ⟨by simp,0,by simp⟩
lemma BI.l2 (h : BI f) : MemLp f 2 := (memLp_two_iff_integrable_sq h.1.1).2 ((h.mi h.1).cg fun x => by ring)
lemma BI.tr (h : BI f) (a : Space) : BI fun x => f (x+a) := ⟨h.1.comp_add_right a,h.2.imp fun _ c x => c _⟩
lemma radI {κ : ℝ} (h : 0<κ) {n : ℤ} (hn : -2≤n) : Integrable fun x : Space => ‖x‖^n*exp (-κ*‖x‖) := by
  rw [integrable_fun_norm_addHaar (volume : Measure Space) (f := fun r => r^n*exp (-κ*r))]
  refine (integrableOn_rpow_mul_exp_neg_mul_rpow (s := ((2+n:ℤ):ℝ)) (p := 1) (by exact_mod_cast (by omega : -1<2+n)) one_pos h).congr_fun (fun x hx => ?_) measurableSet_Ioi
  simp only [rpow_intCast]
  simp [zpow_add₀ (ne_of_gt (Set.mem_Ioi.1 hx)),mul_assoc]
lemma BI.sing (h : BI f) {n : ℕ} (hn : n≤2) : Integrable fun x => f x/‖x‖^n := by
  obtain ⟨C,c⟩ := h.2
  --> C : ℝ;  c : ∀ (x : Space), ‖f x‖ ≤ C
  have c0 := (norm_nonneg _).trans (c 0)
  --> c0 : 0 ≤ C
  refine (h.1.norm.add ((radI one_pos (n := -n) (by omega)).const_mul (C*exp 1))).mono' (h.1.1.aemeasurable.div (by fun_prop)).aestronglyMeasurable (.of_forall fun x => ?_)
  --> x : Space
  --> ⊢ ‖f x / ‖x‖ ^ n‖ ≤ ((fun a => ‖f a‖) + fun x => C * rexp 1 * (‖x‖ ^ (-↑n) * rexp (-1 * ‖x‖))) x
  simp only [Pi.add_apply,norm_div,norm_pow,norm_norm,zpow_neg,zpow_natCast]
  --> ⊢ ‖f x‖ / ‖x‖ ^ n ≤ ‖f x‖ + C * rexp 1 * ((‖x‖ ^ n)⁻¹ * rexp (-1 * ‖x‖))
  rcases le_total 1 ‖x‖ with l|l
  --> l : 1 ≤ ‖x‖
  · exact le_add_of_le_of_nonneg (div_le_self (by positivity) (one_le_pow₀ l)) (by positivity)
  --> l : ‖x‖ ≤ 1
  · refine le_add_of_nonneg_of_le (by positivity) ?_
    --> ⊢ ‖f x‖ / ‖x‖ ^ n ≤ C * rexp 1 * ((‖x‖ ^ n)⁻¹ * rexp (-1 * ‖x‖))
    have : 1 ≤ exp 1*exp (-1*‖x‖) := by rw [← exp_add]; apply one_le_exp; /-> ⊢ 0 ≤ 1 + -1 * ‖x‖ -/ linarith
    calc _ ≤ C/‖x‖^n := by gcongr; /-> ⊢ ‖f x‖ ≤ C -/ exact c x
      _ ≤ C/‖x‖^n*(exp 1*exp (-1*‖x‖)) := le_mul_of_one_le_right (by positivity) this
      _ = _ := by ring
lemma BI.coul (h : BI f) (a : Space) : Integrable fun x => f x/‖x-a‖ := by
  simpa using ((h.tr a).sing (n := 1) (by omega)).comp_sub_right a
lemma BI.c0 (h : BI f) : Integrable fun x => f x/‖x‖ := by simpa using h.coul 0
def HD (k : Fin 3) (f : Fn) (x : Space) (v : ℝ) : Prop := ∃ L : Space →L[ℝ] ℝ, HasFDerivAt f L x ∧ L (ek k)=v
variable {k : Fin 3} {x : Space} {a b : ℝ}
lemma HD.eq (h : HD k f x a) : pd k f x=a := by obtain ⟨L,h,rfl⟩ := h; /-> L : Space →L[ℝ] ℝ;  h : HasFDerivAt f L x  ⊢ pd k f x = L (ek k) -/ rw [pd,h.fderiv]
lemma HD.df (h : HD k f x a) : DifferentiableAt ℝ f x := h.imp fun _ h => h.1
lemma hd (k) (h : DifferentiableAt ℝ f x) : HD k f x (pd k f x) := ⟨_,h.hasFDerivAt,rfl⟩
lemma HD.cg (h : HD k f x a) (e : a=b) : HD k f x b := e ▸ h
lemma HD.add (h : HD k f x a) (l : HD k g x b) : HD k (fun x => f x+g x) x (a+b) := by
  obtain ⟨L,h,rfl⟩ := h; obtain ⟨M,l,rfl⟩ := l; /-> L : Space →L[ℝ] ℝ;  h : HasFDerivAt f L x;  M : Space →L[ℝ] ℝ;  l : HasFDerivAt g M x  ⊢ HD k (fun x => f x + g x) x (L (ek k) + M (ek k)) -/ exact ⟨_,h.add l,rfl⟩
lemma HD.mul (h : HD k f x a) (l : HD k g x b) : HD k (fun x => f x*g x) x (a*g x+f x*b) := by
  obtain ⟨L,h,rfl⟩ := h; obtain ⟨M,l,rfl⟩ := l; /-> L : Space →L[ℝ] ℝ;  h : HasFDerivAt f L x;  M : Space →L[ℝ] ℝ;  l : HasFDerivAt g M x  ⊢ HD k (fun x => f x * g x) x (L (ek k) * g x + f x * M (ek k)) -/ exact ⟨_,h.mul l,by simp; /-> ⊢ f x * M (ek k) + g x * L (ek k) = L (ek k) * g x + f x * M (ek k) -/ ring⟩
lemma HD.smul (h : HD k f x a) (c : ℝ) : HD k (fun x => c*f x) x (c*a) := by
  obtain ⟨L,h,rfl⟩ := h; /-> L : Space →L[ℝ] ℝ;  h : HasFDerivAt f L x  ⊢ HD k (fun x => c * f x) x (c * L (ek k)) -/ exact ⟨_,h.const_mul c,rfl⟩
lemma HD.comp (h : HD k f x a) {u : ℝ → ℝ} (l : HasDerivAt u b (f x)) : HD k (fun x => u (f x)) x (b*a) := by
  obtain ⟨L,h,rfl⟩ := h; /-> L : Space →L[ℝ] ℝ;  h : HasFDerivAt f L x  ⊢ HD k (fun x => u (f x)) x (b * L (ek k)) -/ exact ⟨_,l.comp_hasFDerivAt x h,rfl⟩
lemma hdc (k j x) : HD k (fun x => x j) x (if j=k then 1 else 0) :=
  ⟨EuclideanSpace.proj j,(EuclideanSpace.proj j : Space →L[ℝ] ℝ).hasFDerivAt,by simp [ek]⟩
lemma hdq (k x) (A : Space) : HD k (fun x => ‖x-A‖^2) x (2*(x k-A k)) :=
  ⟨_,((hasFDerivAt_id x).sub_const A).norm_sq,by simp [ek,EuclideanSpace.inner_single_right]⟩
lemma hdn (k) (h : x≠0) : HD k (fun x => ‖x‖) x (x k/‖x‖) := by
  have := (hdq k x 0).comp (hasDerivAt_sqrt (by simpa using h))
  --> this : HD k (fun x => √(‖x - 0‖ ^ 2)) x (1 / (2 * √(‖x - 0‖ ^ 2)) * (2 * (x.ofLp k - WithLp.ofLp 0 k)))
  simp at this; /-> this : HD k (fun x => ‖x‖) x (‖x‖⁻¹ * 2⁻¹ * (2 * x.ofLp k)) -/ exact this.cg (by ring)
lemma ibp (h : ∀ x, x≠0 → HD k f x (g x)) (i : Integrable f) (j : Integrable g) : HI g 0 := by
  refine ⟨j,?_⟩
  --> ⊢ ∫ (x : Space), g x = 0
  let e : ℝ × (Fin 2 → ℝ) ≃ᵐ Space := (MeasurableEquiv.piFinSuccAbove (fun _ => ℝ) k).symm.trans (MeasurableEquiv.toLp 2 _)
  have m : MeasurePreserving e (volume.prod volume) volume := (PiLp.volume_preserving_toLp (Fin 3)).comp (volume_preserving_piFinSuccAbove (fun _ => ℝ) k).symm
  have ee (t y l) : e (t,y) l = Fin.insertNth (α := fun _ => ℝ) k t y l := rfl
  have i' := m.integrable_comp_of_integrable i
  --> i' : Integrable (f ∘ ⇑e) (volume.prod volume)
  have j' := m.integrable_comp_of_integrable j
  --> j' : Integrable (g ∘ ⇑e) (volume.prod volume)
  rw [← m.integral_comp']; refine (integral_prod_symm _ j').trans (integral_eq_zero_of_ae ?_)
  --> ⊢ (fun y => ∫ (x : ℝ), (g ∘ ⇑e) (x, y)) =ᵐ[volume] 0
  filter_upwards [i'.prod_left_ae,j'.prod_left_ae,(by simp [ae_iff] : ∀ᵐ y : Fin 2 → ℝ, y≠0)] with y a b c
  --> y : Fin 2 → ℝ;  a : Integrable (fun x => (f ∘ ⇑e) (x, y)) volume
  --> b : Integrable (fun x => (g ∘ ⇑e) (x, y)) volume;  c : y ≠ 0  ⊢ ∫ (x : ℝ), (g ∘ ⇑e) (x, y) = 0 y
  refine integral_eq_zero_of_hasDerivAt_of_integrable (fun t => ?_) b a
  --> t : ℝ  ⊢ HasDerivAt (fun x => (f ∘ ⇑e) (x, y)) ((g ∘ ⇑e) (t, y)) t
  obtain ⟨L,l,q⟩ := h (e (t,y)) (fun z => c (funext fun l => by simpa [z] using (ee t y (k.succAbove l)).symm))
  --> L : Space →L[ℝ] ℝ;  l : HasFDerivAt f L (e (t, y));  q : L (ek k) = g (e (t, y))
  have : (fun t => e (t,y)) = fun t => t • ek k+e (0,y) := by
    ext t l; /-> l✝ : HasFDerivAt f L (e (t✝, y));  q : L (ek k) = g (e (t✝, y));  l : Fin 3  ⊢ (e (t, y)).ofLp l = (t • ek k + e (0, y)).ofLp l -/ refine Fin.succAboveCases k ?_ (fun l => ?_) l <;> simp [ee,ek]
  have d : HasDerivAt (fun t => e (t,y)) (ek k) t := by
    rw [this]; /-> ⊢ HasDerivAt (fun t => t • ek k + e (0, y)) (ek k) t -/ simpa using (hasDerivAt_id t).smul_const (ek k)
  exact (l.comp_hasDerivAt t d).congr_deriv q
structure Sm (f : Fn) : Prop where
  d : Differentiable ℝ f
  b : BI f
  g : ∀ k, BI (pd k f)
def ip (f g : Fn) : ℝ := ∫ x, f x*g x
def kin (f g : Fn) : ℝ := ∑ k, ip (pd k f) (pd k g)
lemma hip (h : MemLp f 2) (l : MemLp g 2) : HI (fun x => f x*g x) (ip f g) := (l2i h l).hi
lemma ipc (f g) : ip f g=ip g f := by simp [ip,mul_comm]
lemma kinc (f g) : kin f g=kin g f := by simp [kin,ipc]
lemma hkin (h : Sm f) (l : Sm g) : HI (fun x => ∑ k, pd k f x*pd k g x) (kin f g) := HI.sum _ fun k _ => hip (h.g k).l2 (l.g k).l2
lemma hardy (h : Sm f) : ∫ x, f x*f x/‖x‖^2 ≤ 4*kin f f := by
  have bb (k) {u : Fn} (i : Integrable u) : Integrable fun x : Space => x k/‖x‖*u x :=
    i.bdd_mul (c := 1) (Measurable.aestronglyMeasurable (by fun_prop)) (.of_forall fun x => by
      --> k : Fin 3;  u : Fn;  i : Integrable u volume;  x : Space  ⊢ ‖x.ofLp k / ‖x‖‖ ≤ 1
      rw [norm_div,norm_norm]; /-> ⊢ ‖x.ofLp k‖ / ‖x‖ ≤ 1 -/ exact div_le_one_of_le₀ (PiLp.norm_apply_le x k) (by positivity))
  have s := (h.b.mul h.b).sing le_rfl
  --> s : Integrable (fun x => f x * f x / ‖x‖ ^ 2) volume
  have A (k) : HI (fun x : Space => 2*(x k/‖x‖*(f x*pd k f x/‖x‖))+f x*f x/‖x‖^2-2*(x k/‖x‖*(x k/‖x‖*(f x*f x/‖x‖^2)))) 0 := by
    refine ibp (k := k) (fun x hx => ?_) (bb k (h.b.mul h.b).c0) ((((bb k (h.b.mul (h.g k)).c0).const_mul 2).add s).sub ((bb k (bb k s)).const_mul 2))
    --> x : Space;  hx : x ≠ 0  ⊢ HD k (fun x => x.ofLp k / ‖x‖ * (f x * f x / ‖x‖)) x (… - …)
    have r := (hdn k hx).comp (hasDerivAt_inv (by simpa using hx))
    --> r : HD k (fun x => ‖x‖⁻¹) x (-(‖x‖ ^ 2)⁻¹ * (x.ofLp k / ‖x‖))
    exact (((hdc k k x).mul r).mul (((hd k (h.d x)).mul (hd k (h.d x))).mul r)).cg (by simp; /-> ⊢ (‖x‖⁻¹ + -(x.ofLp k * ((‖x‖ ^ 2)⁻¹ * (x.ofLp k / ‖x‖)))) * (f x * f x * ‖x‖⁻¹) + x.ofLp k * ‖x‖⁻¹ * ((pd k f x * f x + f x * pd k f x) * ‖x‖⁻¹ + -(f x * f x * ((‖x‖ ^ 2)⁻¹ * (x.ofLp k / ‖x‖)))) = … - … -/ ring)
  have := s.hi.lea (((hkin h h).mul 4).add ((HI.sum univ fun k _ => A k).mul 2)) (by
    --> ⊢ ∀ᵐ (x : Space), f x * f x / ‖x‖ ^ 2 ≤ 4 * ∑ k, pd k f x * pd k f x + 2 * ∑ i, (2 * (x.ofLp i / ‖x‖ * (f x * pd i f x / ‖x‖)) + f x * f x / ‖x‖ ^ 2 - 2 * (x.ofLp i / ‖x‖ * (x.ofLp i / ‖x‖ * (f x * f x / ‖x‖ ^ 2))))
    filter_upwards [ae0] with x hx
    --> x : Space;  hx : x ≠ 0
    have r : ‖x‖≠0 := by simpa using hx
    have p : 0 ≤ ∑ k, (2*pd k f x+x k*f x/‖x‖^2)^2 := by positivity
    have q : (x 0^2+x 1^2+x 2^2)*f x^2/‖x‖^4=f x^2/‖x‖^2 := by rw [← nsq]; /-> ⊢ ‖x‖ ^ 2 * f x ^ 2 / ‖x‖ ^ 4 = f x ^ 2 / ‖x‖ ^ 2 -/ field_simp
    simp only [Fin.sum_univ_three] at *
    --> p : 0 ≤ (2 * pd 0 f x + x.ofLp 0 * f x / ‖x‖ ^ 2) ^ 2 + (2 * pd 1 f x + x.ofLp 1 * f x / ‖x‖ ^ 2) ^ 2 + (2 * pd 2 f x + x.ofLp 2 * f x / ‖x‖ ^ 2) ^ 2
    --> ⊢ (long)
    linear_combination p+5*q)
  --> this : ∫ (x : Space), f x * f x / ‖x‖ ^ 2 ≤ 4 * kin f f + 2 * ∑ i, 0
  simpa using this
end

end
end
section

open MeasureTheory Real Finset Filter Topology
noncomputable section
lemma mom1 {g t : Space → ℝ} (mg : AEStronglyMeasurable g) (ct : Continuous t) {c : ℝ} (hc : 0<c)
    (i : ∀ n : ℕ, Integrable fun x => |g x| *|t x|^n*exp (c*|t x|)) (z : ∀ n : ℕ, ∫ x, g x*t x^n=0) (m n : ℕ) :
    ∫ x, (g x:ℂ)*t x^n*Complex.exp ((m*c*t x:ℝ)*Complex.I)=0 := by
  induction m generalizing n with
  --> ⊢ ∫ (x : Space), ↑(g x) * ↑(t x) ^ n * Complex.exp (↑(↑0 * c * t x) * Complex.I) = 0
  | zero => simp; /-> ⊢ ∫ (x : Space), ↑(g x) * ↑(t x) ^ n = 0 -/ exact_mod_cast z n
  | succ m ih =>
    --> ih : ∀ (n : ℕ), ∫ (x : Space), ↑(g x) * ↑(t x) ^ n * Complex.exp (↑(↑m * c * t x) * Complex.I) = 0
    --> ⊢ ∫ (x : Space), ↑(g x) * ↑(t x) ^ n * Complex.exp (↑(↑(m + 1) * c * t x) * Complex.I) = 0
    have E (x : ℝ) : HasSum (fun k : ℕ => x^k/k.factorial) (exp x) := by rw [exp_eq_exp_ℝ]; /-> ⊢ HasSum (fun k => x ^ k / ↑k.factorial) (NormedSpace.exp x) -/ exact NormedSpace.expSeries_div_hasSum_exp x
    have F (x : ℂ) : HasSum (fun k : ℕ => x^k/k.factorial) (Complex.exp x) := by rw [Complex.exp_eq_exp_ℂ]; exact NormedSpace.expSeries_div_hasSum_exp x
    have := hasSum_integral_of_dominated_convergence (μ := volume) (fun (k : ℕ) x => |g x| *|t x|^n*((c*|t x|)^k/k.factorial)) ?_ ?_
      (.of_forall fun x => ((E _).mul_left _).summable) ((i n).cg fun x => ((E _).mul_left _).tsum_eq.symm)
      (.of_forall fun x => (F (c*t x*Complex.I)).mul_left ((g x:ℂ)*t x^n*Complex.exp ((m*c*t x:ℝ)*Complex.I)))
    --> this : HasSum (fun n_1 => ∫ (a : Space), ↑(g a) * ↑(t a) ^ n * Complex.exp (↑(↑m * c * t a) * Complex.I) * ((↑c * ↑(t a) * Complex.I) ^ n_1 / ↑n_1.factorial)) (∫ (a : Space), ↑(g a) * ↑(t a) ^ n * Complex.exp (↑(↑m * c * t a) * Complex.I) * Complex.exp (↑c * ↑(t a) * Complex.I))
    · refine Eq.trans ?_ (this.unique ?_)
      --> ⊢ … = ∫ (a : Space), ↑(g a) * ↑(t a) ^ n * Complex.exp (↑(↑m * c * t a) * Complex.I) * Complex.exp (↑c * ↑(t a) * Complex.I)
      · congr 1; ext x; rw [mul_assoc _ (Complex.exp _),← Complex.exp_add]; congr 2; push_cast; /-> x : Space  ⊢ (↑m + 1) * ↑c * ↑(t x) * Complex.I = ↑m * ↑c * ↑(t x) * Complex.I + ↑c * ↑(t x) * Complex.I -/ ring
      --> ⊢ HasSum (fun n_1 => ∫ (a : Space), ↑(g a) * ↑(t a) ^ n * Complex.exp (↑(↑m * c * t a) * Complex.I) * ((↑c * ↑(t a) * Complex.I) ^ n_1 / ↑n_1.factorial)) 0
      · convert hasSum_zero with k
        --> k : ℕ  ⊢ ∫ (a : Space), … * ((↑c * ↑(t a) * Complex.I) ^ k / ↑k.factorial) = 0
        rw [← mul_zero ((c*Complex.I)^k/k.factorial),← ih (n+k),← integral_const_mul]
        --> ⊢ … = ∫ (a : Space), (↑c * Complex.I) ^ k / ↑k.factorial * (↑(g a) * ↑(t a) ^ (n + k) * Complex.exp (↑(↑m * c * t a) * Complex.I))
        congr 1; ext x; /-> x : Space  ⊢ ↑(g x) * ↑(t x) ^ n * Complex.exp (↑(↑m * c * t x) * Complex.I) * ((↑c * ↑(t x) * Complex.I) ^ k / ↑k.factorial) = (↑c * Complex.I) ^ k / ↑k.factorial * (↑(g x) * ↑(t x) ^ (n + k) * Complex.exp (↑(↑m * c * t x) * Complex.I)) -/ ring
    --> ⊢ ∀ (n_1 : ℕ), AEStronglyMeasurable (fun x => ↑(g x) * ↑(t x) ^ n * Complex.exp (↑(↑m * c * t x) * Complex.I) * ((↑c * ↑(t x) * Complex.I) ^ n_1 / ↑n_1.factorial)) volume
    · intro k; have := Complex.continuous_ofReal.comp_aestronglyMeasurable mg
      --> k : ℕ;  this : AEStronglyMeasurable (fun x => ↑(g x)) volume
      --> ⊢ AEStronglyMeasurable (fun x => … * ((↑c * ↑(t x) * Complex.I) ^ k / ↑k.factorial)) volume
      exact ((this.mul (Continuous.aestronglyMeasurable (by fun_prop))).mul (Continuous.aestronglyMeasurable (by fun_prop))).mul (Continuous.aestronglyMeasurable (by fun_prop))
    --> ⊢ ∀ (n_1 : ℕ), ∀ᵐ (a : Space), ‖↑(g a) * ↑(t a) ^ n * Complex.exp (↑(↑m * c * t a) * Complex.I) * ((↑c * ↑(t a) * Complex.I) ^ n_1 / ↑n_1.factorial)‖ ≤ |g a| * |t a| ^ n * ((c * |t a|) ^ n_1 / ↑n_1.factorial)
    · refine fun k => .of_forall fun x => ?_
      --> k : ℕ;  x : Space
      --> ⊢ ‖↑(g x) * ↑(t x) ^ n * Complex.exp (↑(↑m * c * t x) * Complex.I) * ((↑c * ↑(t x) * Complex.I) ^ k / ↑k.factorial)‖ ≤ |g x| * |t x| ^ n * ((c * |t x|) ^ k / ↑k.factorial)
      simp only [norm_mul,Complex.norm_exp_ofReal_mul_I]; /-> ⊢ ‖↑(g x)‖ * ‖↑(t x) ^ n‖ * 1 * ‖(↑c * ↑(t x) * Complex.I) ^ k / ↑k.factorial‖ ≤ … -/ simp [abs_of_pos hc]
lemma four0 {g : Fn} (i : Integrable g) (h : ∀ v : Space, ∫ x, (g x:ℂ)*Complex.exp ((inner ℝ x v:ℝ)*Complex.I)=0) : ∀ᵐ x, g x=0 := by
  have j : Integrable fun x => -g x := i.neg
  have := isFiniteMeasure_withDensity_ofReal i.2
  --> this : IsFiniteMeasure (volume.withDensity fun x => ENNReal.ofReal (g x))
  have := isFiniteMeasure_withDensity_ofReal j.2
  --> this : IsFiniteMeasure (volume.withDensity fun x => ENNReal.ofReal (-g x))
  have a := i.aemeasurable.ennreal_ofReal
  --> a : AEMeasurable (fun x => ENNReal.ofReal (g x)) volume
  have b := j.aemeasurable.ennreal_ofReal
  --> b : AEMeasurable (fun x => ENNReal.ofReal (-g x)) volume
  have e : volume.withDensity (fun x => .ofReal (g x)) = volume.withDensity (fun x => .ofReal (-g x)) := by
    apply Measure.ext_of_charFun; ext v
    --> v : Space  ⊢ charFun … v = charFun (volume.withDensity fun x => ENNReal.ofReal (-g x)) v
    have I {u : Fn} (i : Integrable u) : Integrable fun x => (ENNReal.ofReal (u x)).toReal • Complex.exp ((inner ℝ x v:ℝ)*Complex.I) :=
      by exact i.pos_part.smul_bdd (f := fun x : Space => Complex.exp ((inner ℝ x v:ℝ)*Complex.I)) 1 (Continuous.aestronglyMeasurable (by fun_prop)) (.of_forall fun x => (Complex.norm_exp_ofReal_mul_I _).le)
    rw [charFun_apply,charFun_apply,integral_withDensity_eq_integral_toReal_smul₀ a (by simp),integral_withDensity_eq_integral_toReal_smul₀ b (by simp),← sub_eq_zero,← integral_sub (I i) (I j),← h v]
    --> ⊢ ∫ (a : Space), (ENNReal.ofReal (g a)).toReal • Complex.exp (↑(inner ℝ a v) * Complex.I) - (ENNReal.ofReal (-g a)).toReal • Complex.exp (↑(inner ℝ a v) * Complex.I) = ∫ (x : Space), ↑(g x) * Complex.exp (↑(inner ℝ x v) * Complex.I)
    congr 1; ext x; rw [← sub_smul,ENNReal.toReal_ofReal',ENNReal.toReal_ofReal',max_zero_sub_max_neg_zero_eq_self]; /-> x : Space  ⊢ g x • Complex.exp (↑(inner ℝ x v) * Complex.I) = ↑(g x) * Complex.exp (↑(inner ℝ x v) * Complex.I) -/ rfl
  filter_upwards [(withDensity_eq_iff_of_sigmaFinite a b).1 e] with x hx
  --> x : Space;  hx : ENNReal.ofReal (g x) = ENNReal.ofReal (-g x)
  have := congrArg ENNReal.toReal hx
  --> this : (ENNReal.ofReal (g x)).toReal = (ENNReal.ofReal (-g x)).toReal
  simp only [ENNReal.toReal_ofReal'] at this; /-> this : max (g x) 0 = max (-g x) 0 -/ linarith [max_zero_sub_max_neg_zero_eq_self (g x)]
def mo (κ : ℝ) (a : Fin 3 → ℕ) (l : ℤ) (x : Space) : ℝ := x 0^a 0*x 1^a 1*x 2^a 2*‖x‖^l*exp (-κ*‖x‖)
def dg (a : Fin 3 → ℕ) := a 0+a 1+a 2
def aup (k : Fin 3) (a : Fin 3 → ℕ) (j : Fin 3) := if j=k then a j+1 else a j
def adn (k : Fin 3) (a : Fin 3 → ℕ) (j : Fin 3) := if j=k then a j-1 else a j
lemma dgu (k a) : dg (aup k a)=dg a+1 := by fin_cases k <;> simp [dg,aup] <;> omega
lemma dgd (k a) : dg a ≤ dg (adn k a)+1 := by fin_cases k <;> simp [dg,adn] <;> omega
lemma mou (κ k a l x) : mo κ (aup k a) l x=x k*mo κ a l x := by fin_cases k <;> simp [mo,aup] <;> ring
lemma mol (κ a l) {x : Space} (h : x≠0) (j : ℤ) : mo κ a (l+j) x=‖x‖^j*mo κ a l x := by
  simp only [mo,zpow_add₀ (norm_ne_zero_iff.2 h)]; /-> ⊢ x.ofLp 0 ^ a 0 * x.ofLp 1 ^ a 1 * x.ofLp 2 ^ a 2 * (‖x‖ ^ l * ‖x‖ ^ j) * rexp (-κ * ‖x‖) = ‖x‖ ^ j * (x.ofLp 0 ^ a 0 * x.ofLp 1 ^ a 1 * x.ofLp 2 ^ a 2 * ‖x‖ ^ l * rexp (-κ * ‖x‖)) -/ ring
lemma mom (κ a l) : Measurable (mo κ a l) := by unfold mo; /-> ⊢ Measurable fun x => x.ofLp 0 ^ a 0 * x.ofLp 1 ^ a 1 * x.ofLp 2 ^ a 2 * ‖x‖ ^ l * rexp (-κ * ‖x‖) -/ fun_prop
lemma mob' (κ a l x) : ‖mo κ a l x‖ ≤ ‖x‖^dg a*‖x‖^l*exp (-κ*‖x‖) := by
  simp only [mo,dg,pow_add,norm_mul,norm_pow,norm_zpow,norm_norm,norm_of_nonneg (exp_pos _).le]
  --> ⊢ ‖x.ofLp 0‖ ^ a 0 * ‖x.ofLp 1‖ ^ a 1 * ‖x.ofLp 2‖ ^ a 2 * ‖x‖ ^ l * rexp (-κ * ‖x‖) ≤ ‖x‖ ^ a 0 * ‖x‖ ^ a 1 * ‖x‖ ^ a 2 * ‖x‖ ^ l * rexp (-κ * ‖x‖)
  gcongr <;> exact PiLp.norm_apply_le x _
lemma mob (κ a l) : ∀ᵐ x, ‖mo κ a l x‖ ≤ ‖x‖^(dg a+l)*exp (-κ*‖x‖) := by
  filter_upwards [ae0] with x h; rw [zpow_add₀ (norm_ne_zero_iff.2 h)]; /-> x : Space;  h : x ≠ 0  ⊢ ‖mo κ a l x‖ ≤ ‖x‖ ^ ↑(dg a) * ‖x‖ ^ l * rexp (-κ * ‖x‖) -/ exact mob' ..
def dop (κ : ℝ) (k : Fin 3) (F : (Fin 3 → ℕ) → ℤ → Fn) (a : Fin 3 → ℕ) (l : ℤ) (x : Space) : ℝ :=
  a k*F (adn k a) l x+l*F (aup k a) (l+ -2) x+ -κ*F (aup k a) (l+ -1) x
lemma mod1 (κ k a l) {x : Space} (h : x≠0) : HD k (mo κ a l) x (dop κ k (mo κ) a l x) := by
  have r := norm_ne_zero_iff.2 h
  --> r : ‖x‖ ≠ 0
  have p (j) := (hdc k j x).comp (hasDerivAt_pow (a j) _)
  --> p : ∀ (j : Fin 3), HD k (fun x => x.ofLp j ^ a j) x (↑(a j) * x.ofLp j ^ (a j - 1) * if j = k then 1 else 0)
  refine (((((p 0).mul (p 1)).mul (p 2)).mul ((hdn k h).comp (hasDerivAt_zpow l _ (.inl r)))).mul (((hdn k h).smul (-κ)).comp (hasDerivAt_exp _))).cg ?_
  simp only [dop,mou,mol _ _ _ h,zpow_sub₀ r]
  fin_cases k <;> simp [mo,adn] <;> field_simp <;> ring
lemma mod2 (κ k a l) {x : Space} (h : x≠0) : HD k (dop κ k (mo κ) a l) x (dop κ k (dop κ k (mo κ)) a l x) :=
  (((mod1 _ _ _ _ h).smul _).add ((mod1 _ _ _ _ h).smul _)).add ((mod1 _ _ _ _ h).smul _)
lemma molap (κ a) (l : ℤ) {x : Space} (h : x≠0) : ∑ k, dop κ k (dop κ k (mo κ)) a l x = κ^2*mo κ a l x+
    (-2*κ*(dg a+l+1)*mo κ a l x+(l*(l+1+2*dg a)*mo κ a (l+ -1) x+∑ k, (a k*(a k-1:ℕ):ℝ)*mo κ (adn k (adn k a)) (l+1) x))/‖x‖ := by
  have r := norm_ne_zero_iff.2 h
  --> r : ‖x‖ ≠ 0
  have A (k) : dop κ k (dop κ k (mo κ)) a l x = (a k*(a k-1:ℕ):ℝ)*mo κ (adn k (adn k a)) l x+((2*a k+1)*(l/‖x‖^2-κ/‖x‖)+x k^2*(l*(l-2)/‖x‖^4-κ*(2*l-1)/‖x‖^3+κ^2/‖x‖^2))*mo κ a l x := by
    have e : adn k (aup k a)=a := by ext j; simp only [adn,aup]; /-> j : Fin 3  ⊢ (if j = k then (if j = k then a j + 1 else a j) - 1 else if j = k then a j + 1 else a j) = a j -/ split_ifs <;> omega
    have f : a k*(x k*mo κ (adn k a) l x)=a k*mo κ a l x := by
      by_cases z : a k=0
      --> z : a k = 0
      · simp [z]
      --> z : ¬a k = 0
      rw [← mou]; congr 2; ext j; simp only [adn,aup]; /-> j : Fin 3  ⊢ (if j = k then (if j = k then a j - 1 else a j) + 1 else if j = k then a j - 1 else a j) = a j -/ grind
    simp only [dop,e,mou,mol _ _ _ h]; simp [adn,aup,zpow_ofNat]
    linear_combination (l/‖x‖^2-κ/‖x‖)*f
  have n : x 2^2=‖x‖^2-x 0^2-x 1^2 := by linarith [nsq x]
  simp only [A,mol _ _ _ h,Fin.sum_univ_three,n,dg]; push_cast; field_simp; ring
def WW : Submodule ℝ Fn where
  carrier := {f | (∀ x, x≠0 → DifferentiableAt ℝ f x) ∧ BI f ∧ ∀ k, MemLp (pd k f) 2}
  zero_mem' := ⟨by simp,BI.zero,fun k => by unfold pd; /-> ⊢ MemLp (fun x => (fderiv ℝ 0 x) (ek k)) 2 volume -/ simp⟩
  add_mem' := fun {f g} a b => ⟨fun x h => (a.1 x h).add (b.1 x h),a.2.1.add b.2.1,fun k => ((a.2.2 k).add (b.2.2 k)).ae_eq (by exact ae0.mono fun x h => ((hd k (a.1 x h)).add (hd k (b.1 x h))).eq.symm)⟩
  smul_mem' := fun c f a => ⟨fun x h => (a.1 x h).const_smul c,a.2.1.smul c,fun k => ((a.2.2 k).const_mul c).ae_eq (by exact ae0.mono fun x h => ((hd k (a.1 x h)).smul c).eq.symm)⟩
abbrev L2 := Lp ℝ 2 (volume : Measure Space)
lemma inl2 {f : Fn} (h : MemLp f 2) (g : L2) : inner ℝ (h.toLp f) g=ip f g := by
  rw [L2.inner_def]; apply integral_congr_ae; filter_upwards [h.coeFn_toLp] with x e; /-> x : Space;  e : ↑↑(MemLp.toLp f h) x = f x  ⊢ inner ℝ (↑↑(MemLp.toLp f h) x) (↑↑g x) = f x * ↑↑g x -/ simp [e,mul_comm]
lemma inl22 {f g : Fn} (h : MemLp f 2) (k : MemLp g 2) : inner ℝ (h.toLp f) (k.toLp g)=ip f g := by
  rw [inl2]; apply integral_congr_ae; filter_upwards [k.coeFn_toLp] with x e; /-> x : Space;  e : ↑↑(MemLp.toLp g k) x = g x  ⊢ f x * ↑↑(MemLp.toLp g k) x = f x * g x -/ simp [e]
lemma BI.rt {f} (h : BI f) : MemLp (fun x => f x/√‖x‖) 2 :=
  (memLp_two_iff_integrable_sq (h.1.aemeasurable.div (by fun_prop)).aestronglyMeasurable).2 ((h.mul h).c0.cg fun x => by simp [div_pow,← sq])
def JJ : WW →ₗ[ℝ] L2 where
  toFun f := f.2.2.1.rt.toLp _
  map_add' f g := by rw [← MemLp.toLp_add]; /-> ⊢ MemLp.toLp (fun x => ↑(f + g) x / √‖x‖) ⋯ = MemLp.toLp ((fun x => ↑f x / √‖x‖) + fun x => ↑g x / √‖x‖) ⋯ -/ exact MemLp.toLp_congr _ _ (.of_forall fun x => by simp [add_div])
  map_smul' c f := by rw [← MemLp.toLp_const_smul]; /-> ⊢ MemLp.toLp (fun x => ↑(c • f) x / √‖x‖) ⋯ = MemLp.toLp ((RingHom.id ℝ) c • fun x => ↑f x / √‖x‖) ⋯ -/ exact MemLp.toLp_congr _ _ (.of_forall fun x => by simp [mul_div_assoc])
def J0 : WW →ₗ[ℝ] L2 where
  toFun f := f.2.2.1.l2.toLp _
  map_add' f g := rfl
  map_smul' c f := rfl
def JD (k : Fin 3) : WW →ₗ[ℝ] L2 where
  toFun f := (f.2.2.2 k).toLp _
  map_add' f g := by rw [← MemLp.toLp_add]; /-> ⊢ MemLp.toLp (pd k ↑(f + g)) ⋯ = MemLp.toLp (pd k ↑f + pd k ↑g) ⋯ -/ exact MemLp.toLp_congr _ _ (ae0.mono fun x h => ((hd k (f.2.1 x h)).add (hd k (g.2.1 x h))).eq)
  map_smul' c f := by rw [← MemLp.toLp_const_smul]; /-> ⊢ MemLp.toLp (pd k ↑(c • f)) ⋯ = MemLp.toLp ((RingHom.id ℝ) c • pd k ↑f) ⋯ -/ exact MemLp.toLp_congr _ _ (ae0.mono fun x h => ((hd k (f.2.1 x h)).smul c).eq)
lemma JJi (f g : WW) : HI (fun x => f.1 x*g.1 x/‖x‖) (inner ℝ (JJ f) (JJ g)) :=
  ⟨(f.2.2.1.mul g.2.2.1).c0,((inl22 f.2.2.1.rt g.2.2.1.rt).trans (icg fun x => by simp [div_mul_div_comm])).symm⟩
def EE (κ : ℝ) : WW →ₗ[ℝ] WW →ₗ[ℝ] ℝ := ∑ k, (innerₗ L2).compl₁₂ (JD k) (JD k)+κ^2 • (innerₗ L2).compl₁₂ J0 J0
lemma EEe (κ) (f g : WW) : EE κ f g=kin f g+κ^2*ip f g := by simp [EE,JD,J0,inl22,kin]; /-> ⊢ inner ℝ ({ toFun := fun f => MemLp.toLp ↑f ⋯, map_add' := J0._proof_3, map_smul' := J0._proof_5 } f) ({ toFun := fun f => MemLp.toLp ↑f ⋯, map_add' := J0._proof_3, map_smul' := J0._proof_5 } g) = ip ↑f ↑g ∨ κ = 0 -/ exact .inl (inl22 f.2.2.1.l2 g.2.2.1.l2)
lemma triang {W : Type} [AddCommGroup W] [Module ℝ W] (J : W →ₗ[ℝ] L2) (E : W →ₗ[ℝ] W →ₗ[ℝ] ℝ)
    (sy : ∀ f g, E f g=E g f) (ps : ∀ f, 0≤E f f) (V : ℕ → Submodule ℝ W) [∀ n, FiniteDimensional ℝ (V n)] (mV : Monotone V)
    (l : ℕ → ℝ) (ml : Monotone l) (l0 : ∀ n, 0≤l n)
    (ei : ∀ n f, (∀ v∈V n, inner ℝ (J f) (J v)=0) → ∀ v∈V (n+1), E f v=l n*inner ℝ (J f) (J v))
    (de : ∀ g : L2, (∀ n, ∀ v∈V n, inner ℝ (J v) g=0) → g=0) (n f) (h : ∀ v∈V n, inner ℝ (J f) (J v)=0) : l n*inner ℝ (J f) (J f) ≤ E f f := by
  have A (j : ℕ) : ∃ g, (∀ v∈V (n+j), inner ℝ (J g) (J v)=0) ∧ f-g∈V (n+j) ∧ l n*(inner ℝ (J f) (J f)-inner ℝ (J g) (J g)) ≤ E f f-E g g := by
    induction j with
    --> ⊢ ∃ g, (∀ v ∈ V (n + 0), inner ℝ (J g) (J v) = 0) ∧ f - g ∈ V (n + 0) ∧ …
    | zero => exact ⟨f,h,by simp,by simp⟩
    | succ j ih =>
      --> ih : ∃ g, (∀ v ∈ V (n + j), inner ℝ (J g) (J v) = 0) ∧ f - g ∈ V (n + j) ∧ l n * (inner ℝ (J f) (J f) - inner ℝ (J g) (J g)) ≤ (E f) f - (E g) g
      --> ⊢ ∃ g, (∀ v ∈ V (n + (j + 1)), inner ℝ (J g) (J v) = 0) ∧ f - g ∈ V (n + (j + 1)) ∧ …
      obtain ⟨g,a,b,c⟩ := ih
      --> g : W;  a : ∀ v ∈ V (n + j), inner ℝ (J g) (J v) = 0;  b : f - g ∈ V (n + j)
      --> c : l n * (inner ℝ (J f) (J f) - inner ℝ (J g) (J g)) ≤ (E f) f - (E g) g
      obtain ⟨_,⟨p,hp,rfl⟩,o⟩ := Submodule.HasOrthogonalProjection.exists_orthogonal (K := (V (n+j+1)).map J) (J g)
      --> p : W;  hp : p ∈ ↑(V (n + j + 1));  o : J g - J p ∈ (Submodule.map J (V (n + j + 1)))ᗮ
      have o' : ∀ v∈V (n+j+1), inner ℝ (J (g-p)) (J v)=0 := fun v hv => by rw [real_inner_comm,map_sub]; /-> v : W;  hv : v ∈ V (n + j + 1)  ⊢ inner ℝ (J v) (J g - J p) = 0 -/ exact o _ ⟨v,hv,rfl⟩
      refine ⟨g-p,o',by rw [← sub_add]; exact add_mem (mV (Nat.le_succ _) b) hp,?_⟩
      --> ⊢ l n * (inner ℝ (J f) (J f) - inner ℝ (J (g - p)) (J (g - p))) ≤ (E f) f - (E (g - p)) (g - p)
      have e1 := ei _ g a p hp
      --> e1 : (E g) p = l (n + j) * inner ℝ (J g) (J p)
      have e2 := ei (n+j) (g-p) (fun v hv => o' v (mV (Nat.le_succ _) hv)) p hp
      --> e2 : (E (g - p)) p = l (n + j) * inner ℝ (J (g - p)) (J p)
      have e3 := o' p hp
      --> e3 : inner ℝ (J (g - p)) (J p) = 0
      rw [e3] at e2
      --> e2 : (E (g - p)) p = l (n + j) * 0
      simp only [map_sub,LinearMap.sub_apply,inner_sub_left,inner_sub_right,sy p g,real_inner_comm (J g) (J p)] at e2 e3 ⊢
      --> e2 : (E g) p - (E p) p = l (n + j) * 0;  e3 : inner ℝ (J g) (J p) - inner ℝ (J p) (J p) = 0
      --> ⊢ l n * (inner ℝ (J f) (J f) - (inner ℝ (J g) (J g) - inner ℝ (J g) (J p) - (inner ℝ (J g) (J p) - inner ℝ (J p) (J p)))) ≤ (E f) f - ((E g) g - (E g) p - ((E g) p - (E p) p))
      rw [sub_eq_zero.1 e3] at e1 ⊢
      --> e1 : (E g) p = l (n + j) * inner ℝ (J p) (J p)
      --> ⊢ l n * (inner ℝ (J f) (J f) - (inner ℝ (J g) (J g) - inner ℝ (J p) (J p) - (inner ℝ (J p) (J p) - inner ℝ (J p) (J p)))) ≤ …
      linarith [mul_le_mul_of_nonneg_right (ml (Nat.le_add_right n j)) (real_inner_self_nonneg (x := J p))]
  have D : (⨆ n, (V n).map J).topologicalClosure=⊤ := by
    rw [Submodule.topologicalClosure_eq_top_iff,Submodule.eq_bot_iff]
    --> ⊢ ∀ x ∈ (⨆ n, Submodule.map J (V n))ᗮ, x = 0
    exact fun g hg => de g fun n v hv => hg _ (Submodule.mem_iSup_of_mem n ⟨v,hv,rfl⟩)
  have := (Submodule.dense_iff_topologicalClosure_eq_top.2 D).induction (P := fun u => l n*(inner ℝ (J f) (J f)-inner ℝ (J f-u) (J f-u)) ≤ E f f) ?_ (isClosed_le (by fun_prop) (by fun_prop)) (J f)
  --> this : l n * (inner ℝ (J f) (J f) - inner ℝ (J f - J f) (J f - J f)) ≤ (E f) f
  · simpa using this
  --> ⊢ ∀ x ∈ ↑(⨆ n, Submodule.map J (V n)), l n * (inner ℝ (J f) (J f) - inner ℝ (J f - x) (J f - x)) ≤ (E f) f
  intro u hu
  --> u : ↥L2;  hu : u ∈ ↑(⨆ n, Submodule.map J (V n))
  --> ⊢ l n * (inner ℝ (J f) (J f) - inner ℝ (J f - u) (J f - u)) ≤ (E f) f
  obtain ⟨j,v,hv,rfl⟩ := (Submodule.mem_iSup_of_directed _ (Monotone.directed_le fun a b h => Submodule.map_mono (f := J) (mV h))).1 hu
  --> j : ℕ;  v : W;  hv : v ∈ ↑(V j);  hu : J v ∈ ↑(⨆ n, Submodule.map J (V n))
  --> ⊢ l n * (inner ℝ (J f) (J f) - inner ℝ (J f - J v) (J f - J v)) ≤ (E f) f
  obtain ⟨g,a,b,c⟩ := A j
  --> g : W;  a : ∀ v ∈ V (n + j), inner ℝ (J g) (J v) = 0;  b : f - g ∈ V (n + j)
  --> c : l n * (inner ℝ (J f) (J f) - inner ℝ (J g) (J g)) ≤ (E f) f - (E g) g
  have o := a _ (sub_mem b (mV (Nat.le_add_left j n) hv))
  --> o : inner ℝ (J g) (J (f - g - v)) = 0
  have e : J f-J v=J g+J (f-g-v) := by simp only [map_sub]; /-> ⊢ J f - J v = J g + (J f - J g - J v) -/ abel
  rw [e,real_inner_add_add_self,o]
  --> ⊢ l n * (inner ℝ (J f) (J f) - (inner ℝ (J g) (J g) + 2 * 0 + inner ℝ (J (f - g - v)) (J (f - g - v)))) ≤ (E f) f
  linarith [ps g,mul_nonneg (l0 n) (real_inner_self_nonneg (x := J (f-g-v)))]
section
variable {κ : ℝ} (hκ : 0<κ)
include hκ
lemma mo1 (a) (l : ℤ) (h : -2≤dg a+l) : Integrable (mo κ a l) := (radI hκ h).mono' (mom ..).aestronglyMeasurable (mob ..)
lemma mo2 (a) (l : ℤ) (h : -1≤dg a+l) : MemLp (mo κ a l) 2 := by
  refine (memLp_two_iff_integrable_sq (mom ..).aestronglyMeasurable).2 ((mo1 (add_pos hκ hκ) (a+a) (l*2) (by simp [dg] at *; omega)).cg fun x => ?_)
  --> x : Space  ⊢ mo (κ + κ) (a + a) (l * 2) x = mo κ a l x ^ 2
  simp only [mo,neg_add,add_mul,exp_add,zpow_mul,zpow_ofNat,Pi.add_apply]; /-> ⊢ x.ofLp 0 ^ (a 0 + a 0) * x.ofLp 1 ^ (a 1 + a 1) * x.ofLp 2 ^ (a 2 + a 2) * (‖x‖ ^ l) ^ 2 * (rexp (-κ * ‖x‖) * rexp (-κ * ‖x‖)) = (x.ofLp 0 ^ a 0 * x.ofLp 1 ^ a 1 * x.ofLp 2 ^ a 2 * ‖x‖ ^ l * rexp (-κ * ‖x‖)) ^ 2 -/ ring
omit hκ in
lemma dopL {F p} {n : ℤ} (H : ∀ a (l : ℤ), n≤dg a+l → MemLp (F a l) p) (k a) (l : ℤ) (h : n+1≤dg a+l) : MemLp (dop κ k F a l) p := by
  have := dgu k a; have := dgd k a
  --> this✝ : dg (aup k a) = dg a + 1;  this : dg a ≤ dg (adn k a) + 1
  exact (((H _ _ (by omega)).const_mul _).add ((H _ _ (by omega)).const_mul _)).add ((H _ _ (by omega)).const_mul _)
lemma moW (a) (l : ℕ) : mo κ a l∈WW := by
  refine ⟨fun x h => (mod1 κ 0 a l h).df,⟨mo1 hκ _ _ (by omega),(dg a+l).factorial/κ^(dg a+l),fun x => (mob' ..).trans ?_⟩,fun k => (dopL (mo2 hκ) k a l (by omega)).ae_eq (ae0.mono fun x h => (mod1 κ k a l h).eq.symm)⟩
  --> x : Space  ⊢ ‖x‖ ^ dg a * ‖x‖ ^ ↑l * rexp (-κ * ‖x‖) ≤ ↑(dg a + l).factorial / κ ^ (dg a + l)
  have := pow_div_factorial_le_exp (κ*‖x‖) (by positivity) (dg a+l)
  --> this : (κ * ‖x‖) ^ (dg a + l) / ↑(dg a + l).factorial ≤ rexp (κ * ‖x‖)
  rw [div_le_iff₀ (by positivity),mul_pow] at this
  --> this : κ ^ (dg a + l) * ‖x‖ ^ (dg a + l) ≤ rexp (κ * ‖x‖) * ↑(dg a + l).factorial
  rw [zpow_natCast,← pow_add,neg_mul,exp_neg,← div_eq_mul_inv,div_le_div_iff₀ (by positivity) (by positivity)]; /-> ⊢ ‖x‖ ^ (dg a + l) * κ ^ (dg a + l) ≤ ↑(dg a + l).factorial * rexp (κ * ‖x‖) -/ linarith
def mw (a : Fin 3 → ℕ) (l : ℕ) : WW := ⟨_,moW hκ a l⟩
lemma mwE (f : WW) (a l) : EE κ f (mw hκ a l)=2*κ*(dg a+l+1)*inner ℝ (JJ f) (JJ (mw hκ a l))-
    (l*(l+1+2*dg a)*inner ℝ (JJ f) (JJ (mw hκ a (l-1)))+∑ k, (a k*(a k-1:ℕ):ℝ)*inner ℝ (JJ f) (JJ (mw hκ (adn k (adn k a)) (l+1)))) := by
  have d1 := dopL (κ := κ) fun a l h => memLp_one_iff_integrable.2 (mo1 hκ a l h)
  --> d1 : ∀ (k : Fin 3) (a : Fin 3 → ℕ) (l : ℤ), -2 + 1 ≤ ↑(dg a) + l → MemLp (dop κ k (mo κ) a l) 1 volume
  have I (k) := ibp (fun x h => (hd k (f.2.1 x h)).mul (mod2 κ k a l h)) (f.2.2.1.mi (memLp_one_iff_integrable.1 (d1 k a l (by omega))))
    ((l2i (f.2.2.2 k) (dopL (mo2 hκ) k a l (by omega))).add (f.2.2.1.mi (memLp_one_iff_integrable.1 (dopL (d1 k) k a l (by omega)))))
  --> I : ∀ (k : Fin 3), HI (fun x => pd k (↑f) x * dop κ k (mo κ) a (↑l) x + ↑f x * dop κ k (dop κ k (mo κ)) a (↑l) x) 0
  have K := ((HI.sum univ fun k _ => (hip (f.2.2.2 k) ((moW hκ a l).2.2 k)).sub (I k)).add ((hip f.2.2.1.l2 (moW hκ a l).2.1.l2).mul (κ^2)))
  --> K : HI (fun x => ∑ i, (pd i (↑f) x * pd i (mo κ a ↑l) x - (pd i (↑f) x * dop κ i (mo κ) a (↑l) x + ↑f x * dop κ i (dop κ i (mo κ)) a (↑l) x)) + κ ^ 2 * (↑f x * mo κ a (↑l) x)) (∑ i, (ip (pd i ↑f) (pd i (mo κ a ↑l)) - 0) + κ ^ 2 * ip (↑f) (mo κ a ↑l))
  simp only [sub_zero] at K
  --> K : HI … (∑ x, ip (pd x ↑f) (pd x (mo κ a ↑l)) + κ ^ 2 * ip (↑f) (mo κ a ↑l))
  rw [EEe]
  --> ⊢ kin ↑f ↑(mw hκ a l) + κ ^ 2 * ip ↑f ↑(mw hκ a l) = …
  refine K.eqa (((JJi _ _).mul _).sub (((JJi _ _).mul _).add (HI.sum _ fun k _ => (JJi _ _).mul _))) (ae0.mono fun x h => ?_)
  --> x : Space;  h : x ≠ 0
  --> ⊢ ∑ i, (pd i (↑f) x * pd i (mo κ a ↑l) x - (pd i (↑f) x * dop κ i (mo κ) a (↑l) x + ↑f x * dop κ i (dop κ i (mo κ)) a (↑l) x)) + κ ^ 2 * (↑f x * mo κ a (↑l) x) = 2 * κ * (↑(dg a) + ↑l + 1) * (↑f x * ↑(mw hκ a l) x / ‖x‖) - (↑l * (↑l + 1 + 2 * ↑(dg a)) * (↑f x * ↑(mw hκ a (l - 1)) x / ‖x‖) + ∑ i, ↑(a i) * ↑(a i - 1) * (↑f x * ↑(mw hκ (adn i (adn i a)) (l + 1)) x / ‖x‖))
  have e := molap κ a l h
  --> e : ∑ k, dop κ k (dop κ k (mo κ)) a (↑l) x = κ ^ 2 * mo κ a (↑l) x + (-2 * κ * (↑(dg a) + ↑↑l + 1) * mo κ a (↑l) x + (↑↑l * (↑↑l + 1 + 2 * ↑(dg a)) * mo κ a (↑l + -1) x + ∑ k, ↑(a k) * ↑(a k - 1) * mo κ (adn k (adn k a)) (↑l + 1) x)) / ‖x‖
  have e2 : l*mo κ a (l-1:ℕ) x=l*mo κ a (l+ -1) x := by cases l <;> simp
  simp only [(mod1 κ _ a l h).eq,mw,Fin.sum_univ_three] at e ⊢
  --> e : dop κ 0 (dop κ 0 (mo κ)) a (↑l) x + dop κ 1 (dop κ 1 (mo κ)) a (↑l) x + dop κ 2 (dop κ 2 (mo κ)) a (↑l) x = κ ^ 2 * mo κ a (↑l) x + (… + (… + (↑(a 0) * ↑(a 0 - 1) * mo κ (adn 0 (adn 0 a)) (↑l + 1) x + ↑(a 1) * ↑(a 1 - 1) * mo κ (adn 1 (adn 1 a)) (↑l + 1) x + ↑(a 2) * ↑(a 2 - 1) * mo κ (adn 2 (adn 2 a)) (↑l + 1) x))) / ‖x‖
  --> ⊢ (long)
  push_cast at e ⊢
  --> e : … = κ ^ 2 * mo κ a (↑l) x + (-2 * κ * (↑(dg a) + ↑l + 1) * mo κ a (↑l) x + (↑l * (↑l + 1 + 2 * ↑(dg a)) * mo κ a (↑l + -1) x + …)) / ‖x‖
  --> ⊢ (long)
  linear_combination -f.1 x*e+(l+1+2*dg a)*f.1 x/‖x‖*e2
lemma mwD (g : L2) (h : ∀ a, inner ℝ (JJ (mw hκ a 0)) g=0) : g=0 := by
  have I {κ} (hκ : 0<κ) (a l) := hip (moW hκ a l).2.1.rt (Lp.memLp g)
  --> I : ∀ {κ : ℝ}, 0 < κ → ∀ (a : Fin 3 → ℕ) (l : ℕ), HI (fun x => mo κ a (↑l) x / √‖x‖ * ↑↑g x) (ip (fun x => mo κ a (↑l) x / √‖x‖) ↑↑g)
  have Z (v : Space) (n : ℕ) : ∀ a, HI (fun x => mo κ a 0 x/√‖x‖*g x*(inner ℝ x v)^n) 0 := by
    induction n with
    --> ⊢ ∀ (a : Fin 3 → ℕ), HI (fun x => mo κ a 0 x / √‖x‖ * ↑↑g x * inner ℝ x v ^ 0) 0
    | zero => exact fun a => (I hκ a 0).cg (by simp) ((inl2 (mw hκ a 0).2.2.1.rt g).symm.trans (h a))
    | succ n ih =>
      --> ih : ∀ (a : Fin 3 → ℕ), HI (fun x => mo κ a 0 x / √‖x‖ * ↑↑g x * inner ℝ x v ^ n) 0
      --> ⊢ ∀ (a : Fin 3 → ℕ), HI (fun x => mo κ a 0 x / √‖x‖ * ↑↑g x * inner ℝ x v ^ (n + 1)) 0
      refine fun a => (HI.sum univ fun k _ => (ih (aup k a)).mul (v k)).cg (fun x => ?_) (by simp)
      --> a : Fin 3 → ℕ;  x : Space
      --> ⊢ ∑ i, v.ofLp i * (mo κ (aup i a) 0 x / √‖x‖ * ↑↑g x * inner ℝ x v ^ n) = …
      rw [pow_succ]; generalize (inner ℝ x v)^n=t
      --> t : ℝ
      --> ⊢ ∑ i, v.ofLp i * (mo κ (aup i a) 0 x / √‖x‖ * ↑↑g x * t) = mo κ a 0 x / √‖x‖ * ↑↑g x * (t * inner ℝ x v)
      simp [mou,PiLp.inner_apply,Fin.sum_univ_three]; /-> ⊢ v.ofLp 0 * (x.ofLp 0 * mo κ a 0 x / √‖x‖ * ↑↑g x * t) + v.ofLp 1 * (x.ofLp 1 * mo κ a 0 x / √‖x‖ * ↑↑g x * t) + v.ofLp 2 * (x.ofLp 2 * mo κ a 0 x / √‖x‖ * ↑↑g x * t) = mo κ a 0 x / √‖x‖ * ↑↑g x * (t * (v.ofLp 0 * x.ofLp 0 + v.ofLp 1 * x.ofLp 1 + v.ofLp 2 * x.ofLp 2)) -/ ring
  have := four0 (I hκ 0 0).1 fun v => by
    --> v : Space
    --> ⊢ ∫ (x : Space), ↑(mo κ 0 (↑0) x / √‖x‖ * ↑↑g x) * Complex.exp (↑(inner ℝ x v) * Complex.I) = 0
    obtain ⟨m,hm⟩ := exists_nat_gt (‖v‖/(κ/2))
    --> m : ℕ;  hm : ‖v‖ / (κ / 2) < ↑m
    have m0 : (0:ℝ)< m := lt_of_le_of_lt (by positivity) hm
    have mg := (I hκ 0 0).1.1
    --> mg : AEStronglyMeasurable (fun x => mo κ 0 (↑0) x / √‖x‖ * ↑↑g x) volume
    have := mom1 (t := fun x => inner ℝ x v) mg (by fun_prop) (inv_pos.2 m0) (fun n => ?_) (fun n => (Z v n 0).2) m 0
    --> this : ∫ (x : Space), ↑(mo κ 0 (↑0) x / √‖x‖ * ↑↑g x) * ↑(inner ℝ x v) ^ 0 * Complex.exp (↑(↑m * (↑m)⁻¹ * inner ℝ x v) * Complex.I) = 0
    · simpa only [mul_inv_cancel₀ m0.ne',one_mul,pow_zero,mul_one] using this
    --> n : ℕ
    --> ⊢ Integrable (fun x => |mo κ 0 (↑0) x / √‖x‖ * ↑↑g x| * |inner ℝ x v| ^ n * rexp ((↑m)⁻¹ * |inner ℝ x v|)) volume
    refine ((I (half_pos hκ) 0 n).1.norm.const_mul (‖v‖^n)).mono' ((mg.norm.mul (Continuous.aestronglyMeasurable (by fun_prop))).mul (Continuous.aestronglyMeasurable (by fun_prop))) (.of_forall fun x => ?_)
    --> x : Space  ⊢ ‖…‖ ≤ ‖v‖ ^ n * ‖mo (κ / 2) 0 (↑n) x / √‖x‖ * ↑↑g x‖
    have b := abs_real_inner_le_norm x v
    --> b : |inner ℝ x v| ≤ ‖x‖ * ‖v‖
    have c : (m:ℝ)⁻¹*|inner ℝ x v| ≤ κ*‖x‖+ -(κ/2*‖x‖) := by
      rw [inv_mul_le_iff₀ m0]; rw [div_lt_iff₀ (by positivity)] at hm; /-> hm : ‖v‖ < ↑m * (κ / 2)  ⊢ |inner ℝ x v| ≤ ↑m * (κ * ‖x‖ + -(κ / 2 * ‖x‖)) -/ nlinarith [norm_nonneg x]
    rw [norm_of_nonneg (by positivity)]
    --> ⊢ |mo κ 0 (↑0) x / √‖x‖ * ↑↑g x| * |inner ℝ x v| ^ n * rexp ((↑m)⁻¹ * |inner ℝ x v|) ≤ ‖v‖ ^ n * ‖mo (κ / 2) 0 (↑n) x / √‖x‖ * ↑↑g x‖
    grw [c,b]
    --> ⊢ |mo κ 0 (↑0) x / √‖x‖ * ↑↑g x| * (‖x‖ * ‖v‖) ^ n * rexp (κ * ‖x‖ + -(κ / 2 * ‖x‖)) ≤ …
    simp [mo,abs_div,exp_add,exp_neg]; apply le_of_eq; field_simp; /-> ⊢ |↑↑g x| * (‖x‖ * ‖v‖) ^ n / |√‖x‖| = |↑↑g x| * ‖v‖ ^ n * ‖x‖ ^ n / |√‖x‖| -/ ring
  --> this : ∀ᵐ (x : Space), mo κ 0 (↑0) x / √‖x‖ * ↑↑g x = 0
  rw [Lp.eq_zero_iff_ae_eq_zero]
  --> ⊢ ↑↑g =ᵐ[volume] 0
  filter_upwards [this,ae0] with x a b
  --> x : Space;  a : mo κ 0 (↑0) x / √‖x‖ * ↑↑g x = 0;  b : x ≠ 0  ⊢ ↑↑g x = 0 x
  simpa [mo,b] using a
def hix : Finset ((Fin 3 → ℕ) × ℕ) := (Fintype.piFinset (fun _ => range 6) ×ˢ range 2).filter fun p => dg p.1+p.2<6
lemma hyd0 (f : WW) (h : ∀ p∈hix, inner ℝ (JJ f) (JJ (mw hκ p.1 p.2))=0) : 14*κ*inner ℝ (JJ f) (JJ f) ≤ EE κ f f := by
  have le (a k) : a k ≤ dg a := by fin_cases k <;> simp [dg] <;> omega
  let V (n : ℕ) := Submodule.span ℝ ((fun p : _ × ℕ => mw hκ p.1 p.2) '' {p | dg p.1+p.2<n})
  have (n : ℕ) : FiniteDimensional ℝ (V n) := FiniteDimensional.span_of_finite _ ((((Set.finite_Iic (fun _ : Fin 3 => n)).prod (Set.finite_Iic n)).subset fun p (hp : dg p.1+p.2<n) => ⟨fun k => by have := le p.1 k; dsimp; omega,by show p.2≤n; omega⟩).image _)
  have mem (a l n) (h : dg a+l<n) : mw hκ a l∈V n := Submodule.subset_span ⟨(a,l),h,rfl⟩
  have Z (l) : ∀ a, dg a+l<6 → inner ℝ (JJ f) (JJ (mw hκ a l))=0 := by
    induction l using Nat.strong_induction_on with | _ l ih => ?_
    --> ih : ∀ m < l, ∀ (a : Fin 3 → ℕ), dg a + m < 6 → inner ℝ (JJ f) (JJ (mw hκ a m)) = 0
    intro a ha
    --> a : Fin 3 → ℕ;  ha : dg a + l < 6
    by_cases c : l<2
    --> c : l < 2
    · exact h (a,l) (by simp only [hix,mem_filter,mem_product,Fintype.mem_piFinset,mem_range]; /-> ⊢ ((∀ (a_1 : Fin 3), a a_1 < 6) ∧ l < 2) ∧ dg a + l < 6 -/ exact ⟨⟨fun k => by have := le a k; omega,c⟩,ha⟩)
    --> c : ¬l < 2
    obtain ⟨l,rfl⟩ := Nat.exists_eq_add_of_le' (not_lt.1 c)
    --> ih : ∀ m < l + 2, ∀ (a : Fin 3 → ℕ), dg a + m < 6 → inner ℝ (JJ f) (JJ (mw hκ a m)) = 0
    --> ha : dg a + (l + 2) < 6;  c : ¬l + 2 < 2  ⊢ inner ℝ (JJ f) (JJ (mw hκ a (l + 2))) = 0
    have : mw hκ a (l+2)=∑ k, mw hκ (aup k (aup k a)) l := by
      ext x; simp only [Fin.sum_univ_three,mw,Submodule.coe_add,Pi.add_apply,mou]; simp only [mo,zpow_natCast,pow_add,nsq]; /-> x : Space  ⊢ (long) -/ ring
    rw [this,map_sum,inner_sum]; /-> ⊢ ∑ i, inner ℝ (JJ f) (JJ (mw hκ (aup i (aup i a)) l)) = 0 -/ exact sum_eq_zero fun k _ => ih l (by omega) _ (by simp only [dgu]; /-> k : Fin 3;  x✝ : k ∈ univ  ⊢ dg a + 1 + 1 + l < 6 -/ omega)
  have := triang JJ (EE κ) (fun f g => by rw [EEe,EEe,kinc,ipc]) (fun f => by rw [EEe]; simp only [kin,ip,← sq]; positivity) V
    (fun a b h => Submodule.span_mono (Set.image_mono fun p hp => lt_of_lt_of_le hp h)) (fun n => 2*κ*(n+1)) (fun a b h => by dsimp; gcongr) (fun n => by positivity) ?_
    (fun g h => mwD hκ g fun a => h _ _ (mem a 0 _ (Nat.lt_succ_self _))) 6 f ?_
  --> this : 2 * κ * (↑6 + 1) * inner ℝ (JJ f) (JJ f) ≤ ((EE κ) f) f
  · push_cast at this; /-> this : 2 * κ * (6 + 1) * inner ℝ (JJ f) (JJ f) ≤ ((EE κ) f) f -/ linarith
  --> ⊢ ∀ (n : ℕ) (f : ↥WW), (∀ v ∈ V n, inner ℝ (JJ f) (JJ v) = 0) → ∀ v ∈ V (n + 1), ((EE κ) f) v = 2 * κ * (↑n + 1) * inner ℝ (JJ f) (JJ v)
  · intro n f o v hv
    --> h : ∀ p ∈ hix, inner ℝ (JJ f✝) (JJ (mw hκ p.1 p.2)) = 0
    --> Z : ∀ (l : ℕ) (a : Fin 3 → ℕ), dg a + l < 6 → inner ℝ (JJ f✝) (JJ (mw hκ a l)) = 0;  n : ℕ
    --> o : ∀ v ∈ V n, inner ℝ (JJ f) (JJ v) = 0;  v : ↥WW;  hv : v ∈ V (n + 1)
    induction hv using Submodule.span_induction with
    --> ⊢ ((EE κ) f) 0 = 2 * κ * (↑n + 1) * inner ℝ (JJ f) (JJ 0)
    | zero => simp
    --> x y : ↥WW;  hx✝ : x ∈ Submodule.span ℝ ((fun p => mw hκ p.1 p.2) '' {p | dg p.1 + p.2 < n + 1})
    --> hy✝ : y ∈ Submodule.span ℝ ((fun p => mw hκ p.1 p.2) '' {p | dg p.1 + p.2 < n + 1})
    --> a : ((EE κ) f) x = 2 * κ * (↑n + 1) * inner ℝ (JJ f) (JJ x)
    --> b : ((EE κ) f) y = 2 * κ * (↑n + 1) * inner ℝ (JJ f) (JJ y)
    --> ⊢ ((EE κ) f) (x + y) = 2 * κ * (↑n + 1) * inner ℝ (JJ f) (JJ (x + y))
    | add x y _ _ a b => simp only [map_add,inner_add_right,a,b]; /-> ⊢ 2 * κ * (↑n + 1) * inner ℝ (JJ f) (JJ x) + 2 * κ * (↑n + 1) * inner ℝ (JJ f) (JJ y) = 2 * κ * (↑n + 1) * (inner ℝ (JJ f) (JJ x) + inner ℝ (JJ f) (JJ y)) -/ ring
    --> c : ℝ;  x : ↥WW;  hx✝ : x ∈ Submodule.span ℝ ((fun p => mw hκ p.1 p.2) '' {p | dg p.1 + p.2 < n + 1})
    --> a : ((EE κ) f) x = 2 * κ * (↑n + 1) * inner ℝ (JJ f) (JJ x)
    --> ⊢ ((EE κ) f) (c • x) = 2 * κ * (↑n + 1) * inner ℝ (JJ f) (JJ (c • x))
    | smul c x _ a => simp only [map_smul,inner_smul_right,a,smul_eq_mul]; /-> ⊢ c * (2 * κ * (↑n + 1) * inner ℝ (JJ f) (JJ x)) = 2 * κ * (↑n + 1) * (c * inner ℝ (JJ f) (JJ x)) -/ ring
    | mem x hx =>
      --> x : ↥WW;  hx : x ∈ (fun p => mw hκ p.1 p.2) '' {p | dg p.1 + p.2 < n + 1}
      --> ⊢ ((EE κ) f) x = 2 * κ * (↑n + 1) * inner ℝ (JJ f) (JJ x)
      obtain ⟨⟨a,l⟩,(hp : dg a+l<n+1),rfl⟩ := hx
      --> a : Fin 3 → ℕ;  l : ℕ;  hp : dg a + l < n + 1
      --> ⊢ ((EE κ) f) ((fun p => mw hκ p.1 p.2) (a, l)) = 2 * κ * (↑n + 1) * inner ℝ (JJ f) (JJ ((fun p => mw hκ p.1 p.2) (a, l)))
      dsimp only
      --> ⊢ ((EE κ) f) (mw hκ a l) = 2 * κ * (↑n + 1) * inner ℝ (JJ f) (JJ (mw hκ a l))
      have e : l*(l+1+2*dg a)*inner ℝ (JJ f) (JJ (mw hκ a (l-1)))=0 := by
        by_cases z : l=0
        --> z : l = 0
        · simp [z]
        --> z : ¬l = 0
        rw [o _ (mem _ _ _ (by omega)),mul_zero]
      rw [mwE,e,sum_eq_zero]
      --> ⊢ 2 * κ * (↑(dg a) + ↑l + 1) * inner ℝ (JJ f) (JJ (mw hκ a l)) - (0 + 0) = …
      · by_cases z : dg a+l=n
        --> z : dg a + l = n
        · simp [← z]
        --> z : ¬dg a + l = n
        rw [o _ (mem _ _ _ (by omega))]; /-> ⊢ 2 * κ * (↑(dg a) + ↑l + 1) * 0 - (0 + 0) = 2 * κ * (↑n + 1) * 0 -/ simp
      --> ⊢ ∀ x ∈ univ, ↑(a x) * ↑(a x - 1) * inner ℝ (JJ f) (JJ (mw hκ (adn x (adn x a)) (l + 1))) = 0
      intro k _
      --> k : Fin 3;  a✝ : k ∈ univ
      --> ⊢ ↑(a k) * ↑(a k - 1) * inner ℝ (JJ f) (JJ (mw hκ (adn k (adn k a)) (l + 1))) = 0
      by_cases z : a k<2
      --> z : a k < 2
      · interval_cases a k <;> simp
      --> z : ¬a k < 2
      rw [o _ (mem _ _ _ (by fin_cases k <;> simp [dg,adn] at z hp ⊢ <;> omega)),mul_zero]
  --> ⊢ ∀ v ∈ V 6, inner ℝ (JJ f) (JJ v) = 0
  · intro v hv
    --> v : ↥WW;  hv : v ∈ V 6
    induction hv using Submodule.span_induction with
    --> ⊢ inner ℝ (JJ f) (JJ 0) = 0
    | zero => simp
    --> x y : ↥WW;  hx✝ : x ∈ Submodule.span ℝ ((fun p => mw hκ p.1 p.2) '' {p | dg p.1 + p.2 < 6})
    --> hy✝ : y ∈ Submodule.span ℝ ((fun p => mw hκ p.1 p.2) '' {p | dg p.1 + p.2 < 6})
    --> a : inner ℝ (JJ f) (JJ x) = 0;  b : inner ℝ (JJ f) (JJ y) = 0  ⊢ inner ℝ (JJ f) (JJ (x + y)) = 0
    | add x y _ _ a b => simp [inner_add_right,a,b]
    --> c : ℝ;  x : ↥WW;  hx✝ : x ∈ Submodule.span ℝ ((fun p => mw hκ p.1 p.2) '' {p | dg p.1 + p.2 < 6})
    --> a : inner ℝ (JJ f) (JJ x) = 0  ⊢ inner ℝ (JJ f) (JJ (c • x)) = 0
    | smul c x _ a => simp [inner_smul_right,a]
    --> x : ↥WW;  hx : x ∈ (fun p => mw hκ p.1 p.2) '' {p | dg p.1 + p.2 < 6}  ⊢ inner ℝ (JJ f) (JJ x) = 0
    | mem x hx => obtain ⟨p,hp,rfl⟩ := hx; /-> p : (Fin 3 → ℕ) × ℕ;  hp : p ∈ {p | dg p.1 + p.2 < 6}  ⊢ inner ℝ (JJ f) (JJ ((fun p => mw hκ p.1 p.2) p)) = 0 -/ exact Z _ _ hp
end
set_option maxRecDepth 20000 in
lemma hyd (u : Fin 92 → Fn) (h : ∀ i, Sm (u i)) : ∃ c : Fin 92 → ℝ, c≠0 ∧ ∀ f : Fn, (∀ x, f x=∑ i, c i*u i x) →
    14*0.872*∫ x, f x*f x/‖x‖ ≤ kin f f+0.872^2*ip f f := by
  have k : (0:ℝ)<0.872 := by norm_num
  let w (i) : WW := ⟨u i,fun x _ => (h i).d x,(h i).b,fun k => ((h i).g k).l2⟩
  have cd : hix.card=91 := by decide +kernel
  obtain ⟨c,z,i,hi⟩ := (Fintype.not_linearIndependent_iff (R := ℝ) (v := fun i (p : hix) => inner ℝ (JJ (w i)) (JJ (mw k p.1.1 p.1.2)))).1 fun l => by
    --> l : LinearIndependent ℝ fun i p => inner ℝ (JJ (w i)) (JJ (mw k (↑p).1 (↑p).2))  ⊢ False
    simpa [cd] using l.fintype_card_le_finrank
  --> c : Fin 92 → ℝ;  z : (∑ i, c i • fun p => inner ℝ (JJ (w i)) (JJ (mw k (↑p).1 (↑p).2))) = 0
  --> i : Fin 92;  hi : c i ≠ 0
  refine ⟨c,fun e => hi (by simp [e]),fun f hf => ?_⟩
  --> f : Fn;  hf : ∀ (x : Space), f x = ∑ i, c i * u i x
  have := hyd0 k (∑ i, c i • w i) fun p hp => by
    --> p : (Fin 3 → ℕ) × ℕ;  hp : p ∈ hix  ⊢ inner ℝ (JJ (∑ i, c i • w i)) (JJ (mw k p.1 p.2)) = 0
    have z := congrFun z ⟨p,hp⟩
    --> z : (∑ i, c i • fun p => inner ℝ (JJ (w i)) (JJ (mw k (↑p).1 (↑p).2))) ⟨p, hp⟩ = 0 ⟨p, hp⟩
    simp [sum_inner,inner_smul_left] at z ⊢; /-> z : ∑ x, c x * inner ℝ (JJ (w x)) (JJ (mw k p.1 p.2)) = 0  ⊢ ∑ x, c x * inner ℝ (JJ (w x)) (JJ (mw k p.1 p.2)) = 0 -/ exact z
  --> this : 14 * 0.872 * inner ℝ (JJ (∑ i, c i • w i)) (JJ (∑ i, c i • w i)) ≤ ((EE 0.872) (∑ i, c i • w i)) (∑ i, c i • w i)
  have e : (∑ i, c i • w i).1=f := by ext x; /-> x : Space  ⊢ ↑(∑ i, c i • w i) x = f x -/ simp [hf,w]
  rw [EEe,← (JJi _ _).2,e] at this; /-> this : 14 * 0.872 * ∫ (x : Space), (fun x => f x * f x / ‖x‖) x ≤ kin f f + 0.872 ^ 2 * ip f f -/ linarith

end
end
section

open MeasureTheory Real Finset Filter Topology
noncomputable section
def ga (a : ℝ) (A x : Space) : ℝ := exp (-a*‖x-A‖^2)
def gv (p : ℝ) : ℝ := π/p*√(π/p)
def cen (a b : ℝ) (A B : Space) : Space := (a+b)⁻¹ • (a • A+b • B)
lemma cenk (a b A B k) : cen a b A B k=(a*A k+b*B k)/(a+b) := by simp [cen]; ring
lemma dsq (A B : Space) : ‖A-B‖^2=(A 0-B 0)^2+(A 1-B 1)^2+(A 2-B 2)^2 := nsq _
lemma gmul {a b : ℝ} (h : 0<a+b) (A B x) : ga a A x*ga b B x=ga (a*b/(a+b)) B A*ga (a+b) (cen a b A B) x := by
  simp only [ga,← exp_add,dsq,cenk]; congr 1; field_simp; ring
lemma gm1 {p : ℝ} (h : 0<p) (P a b A c d B : ℝ) : HI (fun t : ℝ => (a+b*(t-A)^2)*(c+d*(t-B)^2)*exp (-p*(t-P)^2))
    (√(π/p)*((a+b*((P-A)^2+1/(2*p)))*(c+d*((P-B)^2+1/(2*p)))+b*d*(1/(2*p^2)+2*(P-A)*(P-B)/p))) := by
  have i (n : ℕ) : Integrable fun t : ℝ => t^n*exp (-p*t^2) := by
    simpa using integrable_rpow_mul_exp_neg_mul_sq h (s := n) (by linarith [n.cast_nonneg (α := ℝ)])
  let m (n : ℕ) := ∫ t : ℝ, t^n*exp (-p*t^2)
  have I (n) : HI _ (m n) := (i n).hi
  --> I : ∀ (n : ℕ), HI (fun t => t ^ n * rexp (-p * t ^ 2)) (m n)
  have r (n : ℕ) : m (n+1)=n*m (n-1)/(2*p) := by
    have k := ((I (n-1)).mul n).sub ((I (n+1)).mul (2*p))
    --> k : HI (fun x => ↑n * (x ^ (n - 1) * rexp (-p * x ^ 2)) - 2 * p * (x ^ (n + 1) * rexp (-p * x ^ 2))) (↑n * m (n - 1) - 2 * p * m (n + 1))
    have := integral_eq_zero_of_hasDerivAt_of_integrable (fun t => ((hasDerivAt_pow n t).mul ((hasDerivAt_pow 2 t).const_mul (-p)).exp).congr_deriv (by simp; ring)) k.1 (i n)
    --> this : ∫ (x : ℝ), ↑n * (x ^ (n - 1) * rexp (-p * x ^ 2)) - 2 * p * (x ^ (n + 1) * rexp (-p * x ^ 2)) = 0
    rw [k.2] at this; field_simp; /-> this : ↑n * m (n - 1) - 2 * p * m (n + 1) = 0  ⊢ m (n + 1) * 2 * p = ↑n * m (n - 1) -/ linarith
  have m0 : m 0=√(π/p) := by simpa [m] using integral_gaussian p
  let u := ![a+b*(P-A)^2,2*b*(P-A),b]; let v := ![c+d*(P-B)^2,2*d*(P-B),d]
  have k := HI.sum univ fun (i : Fin 3) _ => HI.sum univ fun (j : Fin 3) _ => (I (i.1+j.1)).mul (u i*v j)
  --> k : HI (fun x => ∑ i, ∑ i_1, u i * v i_1 * (x ^ (↑i + ↑i_1) * rexp (-p * x ^ 2))) (∑ i, ∑ i_1, u i * v i_1 * m (↑i + ↑i_1))
  refine HI.cg ⟨k.1.comp_sub_right P,(integral_sub_right_eq_self _ P).trans k.2⟩ (fun x => ?_) ?_
  --> x : ℝ
  --> ⊢ ∑ i, ∑ i_1, u i * v i_1 * ((x - P) ^ (↑i + ↑i_1) * rexp (-p * (x - P) ^ 2)) = (a + b * (x - A) ^ 2) * (c + d * (x - B) ^ 2) * rexp (-p * (x - P) ^ 2)
  · simp [Fin.sum_univ_three,u,v]; ring
  --> ⊢ ∑ i, ∑ i_1, u i * v i_1 * m (↑i + ↑i_1) = √(π / p) * …
  · simp [Fin.sum_univ_three,u,v,r,m0]; ring
lemma hprod {f : Fin 3 → ℝ → ℝ} {v : Fin 3 → ℝ} (h : ∀ k, HI (f k) (v k)) : HI (fun x : Space => ∏ k, f k (x k)) (∏ k, v k) := by
  have m := PiLp.volume_preserving_ofLp (Fin 3)
  refine ⟨m.integrable_comp_of_integrable (Integrable.fintype_prod fun k => (h k).1),?_⟩
  rw [m.integral_comp (MeasurableEquiv.toLp 2 _).symm.measurableEmbedding (fun x => ∏ k, f k (x k)),integral_fintype_prod_volume_eq_prod]
  simp only [(h _).2]
lemma gm4 {p : ℝ} (h : 0<p) (P A B : Space) (a b c d : ℝ) : HI (fun x => (a+b*‖x-A‖^2)*(c+d*‖x-B‖^2)*ga p P x)
    (gv p*((a+b*(‖P-A‖^2+3/(2*p)))*(c+d*(‖P-B‖^2+3/(2*p)))+b*d*(3/(2*p^2)+(‖P-A‖^2+‖P-B‖^2-‖A-B‖^2)/p))) := by
  refine (HI.sum univ fun (i : Fin 3) _ => HI.sum univ fun (j : Fin 3) _ => hprod fun k => gm1 h (P k) (if k=i then a/3 else 1) (if k=i then b else 0) (A k) (if k=j then c/3 else 1) (if k=j then d else 0) (B k)).cg (fun x => ?_) ?_
  --> x : Space
  --> ⊢ ∑ i, ∑ i_1, ∏ k, ((if k = i then a / 3 else 1) + (if k = i then b else 0) * (x.ofLp k - A.ofLp k) ^ 2) * ((if k = i_1 then c / 3 else 1) + (if k = i_1 then d else 0) * (x.ofLp k - B.ofLp k) ^ 2) * rexp (-p * (x.ofLp k - P.ofLp k) ^ 2) = …
  · simp only [ga,dsq,mul_add (-p),exp_add,Fin.sum_univ_three,Fin.prod_univ_three,Fin.reduceEq,↓reduceIte]; ring
  --> ⊢ ∑ i, ∑ i_1, ∏ k, √(π / p) * (((if k = i then a / 3 else 1) + (if k = i then b else 0) * ((P.ofLp k - A.ofLp k) ^ 2 + 1 / (2 * p))) * ((if k = i_1 then c / 3 else 1) + (if k = i_1 then d else 0) * ((P.ofLp k - B.ofLp k) ^ 2 + 1 / (2 * p))) + ((if k = i then b else 0) * if k = i_1 then d else 0) * (1 / (2 * p ^ 2) + 2 * (P.ofLp k - A.ofLp k) * (P.ofLp k - B.ofLp k) / p)) = gv p * …
  · rw [show gv p=√(π/p)^2*√(π/p) by rw [sq_sqrt (by positivity)]; /-> ⊢ gv p = π / p * √(π / p) -/ rfl]
    --> ⊢ … = √(π / p) ^ 2 * √(π / p) * …
    simp only [dsq,Fin.sum_univ_three,Fin.prod_univ_three,Fin.reduceEq,↓reduceIte]; ring
lemma gm2 {p : ℝ} (h : 0<p) (P A : Space) (a b : ℝ) : HI (fun x => (a+b*‖x-A‖^2)*ga p P x) (gv p*(a+b*(‖P-A‖^2+3/(2*p)))) := by
  simpa using gm4 h P A A a b 1 0
lemma gm0 {p : ℝ} (h : 0<p) (P : Space) : HI (ga p P) (gv p) := by simpa using gm2 h P P 1 0
lemma gpos (a A x) : 0<ga a A x := exp_pos _
lemma gBI {p : ℝ} (h : 0<p) (P) : BI (ga p P) := ⟨(gm0 h P).1,1,fun x => by simp [ga]; /-> ⊢ 0 ≤ p * ‖x - P‖ ^ 2 -/ positivity⟩
lemma ghd (a A k x) : HD k (ga a A) x (-2*a*((x k-A k)*ga a A x)) :=
  (((hdq k x A).smul (-a)).comp (hasDerivAt_exp _)).cg (by unfold ga; /-> ⊢ rexp (-a * ‖x - A‖ ^ 2) * (-a * (2 * (x.ofLp k - A.ofLp k))) = -2 * a * ((x.ofLp k - A.ofLp k) * rexp (-a * ‖x - A‖ ^ 2)) -/ ring)
lemma csq (x A : Space) (k) : (x k-A k)^2 ≤ ‖x-A‖^2 := sq_le_sq.2 (by simpa using PiLp.norm_apply_le (x-A) k)
lemma gBI1 {p : ℝ} (h : 0<p) (P : Space) (k) : BI fun x => (x k-P k)*ga p P x := by
  have b (x : Space) : ‖(x k-P k)*ga p P x‖ ≤ (1+1*‖x-P‖^2)*ga p P x := by
    rw [norm_mul,norm_of_nonneg (gpos ..).le]; /-> ⊢ ‖x.ofLp k - P.ofLp k‖ * ga p P x ≤ (1 + 1 * ‖x - P‖ ^ 2) * ga p P x -/ refine mul_le_mul_of_nonneg_right (abs_le.2 ⟨?_,?_⟩) (gpos ..).le <;> nlinarith [csq x P k,sq_nonneg (x k-P k+1),sq_nonneg (x k-P k-1)]
  refine ⟨(gm2 h P P 1 1).1.mono' (Continuous.aestronglyMeasurable (by unfold ga; fun_prop)) (.of_forall b),1+1/p,fun x => (b x).trans ?_⟩
  --> x : Space  ⊢ (1 + 1 * ‖x - P‖ ^ 2) * ga p P x ≤ 1 + 1 / p
  rw [ga,neg_mul,exp_neg,mul_inv_le_iff₀ (exp_pos _)]; grw [← add_one_le_exp]
  --> ⊢ 1 + 1 * ‖x - P‖ ^ 2 ≤ (1 + 1 / p) * (p * ‖x - P‖ ^ 2 + 1)
  field_simp; /-> ⊢ (1 + ‖x - P‖ ^ 2) * p ≤ (p + 1) * (‖x - P‖ ^ 2 * p + 1) -/ nlinarith [sq_nonneg (p*‖x-P‖)]
lemma gSm {p : ℝ} (h : 0<p) (P) : Sm (ga p P) := ⟨fun x => (ghd p P 0 x).df,gBI h P,fun k => by
  --> ⊢ BI (pd k (ga p P))
  rw [funext fun x => (ghd p P k x).eq]; /-> ⊢ BI fun x => -2 * p * ((x.ofLp k - P.ofLp k) * ga p P x) -/ exact (gBI1 h P k).smul _⟩
def tg (a : ℝ) (A x : Space) := (3*a+ -2*a^2*‖x-A‖^2)*ga a A x
lemma tg2 {p : ℝ} (h : 0<p) (P) : MemLp (tg p P) 2 :=
  (memLp_two_iff_integrable_sq (gm2 h P P _ _).1.1).2 ((gm4 (add_pos h h) P P P (3*p) (-2*p^2) (3*p) (-2*p^2)).1.cg fun x => by
    --> ⊢ (3 * p + -2 * p ^ 2 * ‖x - P‖ ^ 2) * (3 * p + -2 * p ^ 2 * ‖x - P‖ ^ 2) * ga (p + p) P x = ((3 * p + -2 * p ^ 2 * ‖x - P‖ ^ 2) * ga p P x) ^ 2
    simp only [ga,neg_add,add_mul,exp_add]; /-> ⊢ 3 * p * (3 * p + -2 * p ^ 2 * ‖x - P‖ ^ 2) * (rexp (-p * ‖x - P‖ ^ 2) * rexp (-p * ‖x - P‖ ^ 2)) + -2 * p ^ 2 * ‖x - P‖ ^ 2 * (3 * p + -2 * p ^ 2 * ‖x - P‖ ^ 2) * (rexp (-p * ‖x - P‖ ^ 2) * rexp (-p * ‖x - P‖ ^ 2)) = (3 * p * rexp (-p * ‖x - P‖ ^ 2) + -2 * p ^ 2 * ‖x - P‖ ^ 2 * rexp (-p * ‖x - P‖ ^ 2)) ^ 2 -/ ring)
lemma gkin {p : ℝ} (h : 0<p) (P) {f} (s : Sm f) : kin f (ga p P)=2*ip f (tg p P) := by
  have i (k) : Integrable fun x : Space => (x k-P k)^2*ga p P x := (gm2 h P P 0 1).1.mono' (Continuous.aestronglyMeasurable (by unfold ga; fun_prop)) (.of_forall fun x => by
    --> k : Fin 3;  x : Space  ⊢ ‖(x.ofLp k - P.ofLp k) ^ 2 * ga p P x‖ ≤ (0 + 1 * ‖x - P‖ ^ 2) * ga p P x
    have := gpos p P x; rw [norm_of_nonneg (by positivity)]; /-> this : 0 < ga p P x  ⊢ (x.ofLp k - P.ofLp k) ^ 2 * ga p P x ≤ (0 + 1 * ‖x - P‖ ^ 2) * ga p P x -/ nlinarith [csq x P k])
  have d (k x) : HD k (fun x => (x k-P k)*ga p P x) x (ga p P x-2*p*((x k-P k)^2*ga p P x)) :=
    (((hdc k k x).comp ((hasDerivAt_id _).sub_const (P k))).mul (ghd p P k x)).cg (by simp; /-> k : Fin 3;  x : Space  ⊢ ga p P x + -((x.ofLp k - P.ofLp k) * (2 * p * ((x.ofLp k - P.ofLp k) * ga p P x))) = ga p P x - 2 * p * ((x.ofLp k - P.ofLp k) ^ 2 * ga p P x) -/ ring)
  have I (k) := ibp (fun x _ => (hd k (s.d x)).mul (d k x)) (s.b.mi (gBI1 h P k).1) (((s.g k).mi (gBI1 h P k).1).add (s.b.mi ((gBI h P).1.sub ((i k).const_mul _))))
  --> I : ∀ (k : Fin 3), HI (fun x => pd k f x * ((x.ofLp k - P.ofLp k) * ga p P x) + f x * (ga p P x - 2 * p * ((x.ofLp k - P.ofLp k) ^ 2 * ga p P x))) 0
  have := ((hkin s (gSm h P)).add ((HI.sum univ fun k _ => I k).mul (2*p))).eq ((hip s.b.l2 (tg2 h P)).mul 2) fun x => by
    --> x : Space
    --> ⊢ ∑ k, pd k f x * pd k (ga p P) x + 2 * p * ∑ i, (pd i f x * ((x.ofLp i - P.ofLp i) * ga p P x) + f x * (ga p P x - 2 * p * ((x.ofLp i - P.ofLp i) ^ 2 * ga p P x))) = 2 * (f x * tg p P x)
    simp only [(ghd ..).eq,tg,dsq,Fin.sum_univ_three]; ring
  --> this : kin f (ga p P) + 2 * p * ∑ i, 0 = 2 * ip f (tg p P)
  simpa using this
def bo (x : ℝ) : ℝ := ∫ t in (0:ℝ)..1, exp (-x*t^2)
lemma gcoul0 {p : ℝ} (h : 0<p) (P : Space) {a b : ℝ} (ha : 0≤a) (hb : 0≤b) (i : Integrable fun x => (a+b*‖x‖^2)*ga p P x/‖x‖) :
    ∫ x, (a+b*‖x‖^2)*ga p P x/‖x‖=2*π/p*∫ u in (0:ℝ)..1, (a+b*(‖P‖^2*(1-u^2)^2+3/(2*p)*(1-u^2)))*exp (-(p*‖P‖^2)*u^2) := by
  let F (x : Space) (t : ℝ) := (a+b*‖x‖^2)*ga p P x*exp (-‖x‖^2*t^2)
  have e (x) : ∫ t in Set.Ioi 0, F x t=√π/2*((a+b*‖x‖^2)*ga p P x/‖x‖) := by
    simp only [F]; rw [integral_const_mul,integral_gaussian_Ioi,sqrt_div pi_pos.le,sqrt_sq (norm_nonneg _)]; /-> ⊢ (a + b * ‖x‖ ^ 2) * ga p P x * (√π / ‖x‖ / 2) = √π / 2 * ((a + b * ‖x‖ ^ 2) * ga p P x / ‖x‖) -/ ring
  have sw := integral_integral_swap (μ := volume) (ν := volume.restrict (Set.Ioi 0)) (f := F) (by
    --> ⊢ Integrable (Function.uncurry F) (volume.prod (volume.restrict (Set.Ioi 0)))
    refine (integrable_prod_iff (Continuous.aestronglyMeasurable (by unfold F ga; fun_prop))).2 ⟨ae0.mono fun x hx => ((integrable_exp_neg_mul_sq (b := ‖x‖^2) (by positivity)).const_mul ((a+b*‖x‖^2)*ga p P x)).restrict,(i.const_mul (√π/2)).cg fun x => ?_⟩
    --> x : Space
    --> ⊢ √π / 2 * ((a + b * ‖x‖ ^ 2) * ga p P x / ‖x‖) = ∫ (y : ℝ) in Set.Ioi 0, ‖Function.uncurry F (x, y)‖
    rw [← e]; congr 1; ext t; /-> t : ℝ  ⊢ F x t = ‖Function.uncurry F (x, t)‖ -/ exact (norm_of_nonneg (by unfold F ga; positivity)).symm)
  --> sw : ∫ (x : Space), ∫ (y : ℝ) in Set.Ioi 0, F x y = ∫ (y : ℝ) in Set.Ioi 0, ∫ (x : Space), F x y
  have e2 (t) : ∫ x, F x t=exp (-(p*t^2/(p+t^2))*‖P‖^2)*(gv (p+t^2)*(a+b*((p/(p+t^2))^2*‖P‖^2+3/(2*(p+t^2))))) := by
    have q : 0<p+t^2 := by positivity
    refine (((gm2 q (cen p (t^2) P 0) 0 a b).mul (ga (p*t^2/(p+t^2)) 0 P)).cg (fun x => ?_) ?_).2
    --> x : Space
    --> ⊢ ga (p * t ^ 2 / (p + t ^ 2)) 0 P * ((a + b * ‖x - 0‖ ^ 2) * ga (p + t ^ 2) (cen p (t ^ 2) P 0) x) = F x t
    · rw [mul_left_comm,← gmul q]; simp only [F,ga,sub_zero]; /-> ⊢ (a + b * ‖x‖ ^ 2) * (rexp (-p * ‖x - P‖ ^ 2) * rexp (-t ^ 2 * ‖x‖ ^ 2)) = (a + b * ‖x‖ ^ 2) * rexp (-p * ‖x - P‖ ^ 2) * rexp (-‖x‖ ^ 2 * t ^ 2) -/ ring_nf
    --> ⊢ ga (p * t ^ 2 / (p + t ^ 2)) 0 P * (gv (p + t ^ 2) * (a + b * (‖cen p (t ^ 2) P 0 - 0‖ ^ 2 + 3 / (2 * (p + t ^ 2))))) = …
    · simp only [ga,sub_zero]; congr 5; simp [nsq,cenk]; /-> ⊢ (p * P.ofLp 0 / (p + t ^ 2)) ^ 2 + (p * P.ofLp 1 / (p + t ^ 2)) ^ 2 + (p * P.ofLp 2 / (p + t ^ 2)) ^ 2 = (p / (p + t ^ 2)) ^ 2 * (P.ofLp 0 ^ 2 + P.ofLp 1 ^ 2 + P.ofLp 2 ^ 2) -/ ring
  let φ (u : ℝ) := √p*u/√(1-u^2)
  have pos {u : ℝ} (hu : u∈Set.Ioo 0 1) : 0<1-u^2 := by nlinarith [hu.1,hu.2]
  have φ2 {u : ℝ} (hu : u∈Set.Ioo 0 1) : φ u^2=p*u^2/(1-u^2) := by simp only [φ,div_pow,mul_pow,sq_sqrt h.le,sq_sqrt (pos hu).le]
  have im : φ '' Set.Ioo 0 1=Set.Ioi 0 := by
    ext t; constructor
    --> t : ℝ  ⊢ t ∈ φ '' Set.Ioo 0 1 → t ∈ Set.Ioi 0
    · rintro ⟨u,hu,rfl⟩; have := pos hu; have := hu.1; show 0<√p*u/√(1-u^2); /-> u : ℝ;  hu : u ∈ Set.Ioo 0 1;  this✝ : 0 < 1 - u ^ 2;  this : 0 < u -/ positivity
    --> t : ℝ  ⊢ t ∈ Set.Ioi 0 → t ∈ φ '' Set.Ioo 0 1
    · intro (ht : 0<t)
      --> ht : 0 < t
      have m : t/√(p+t^2)∈Set.Ioo 0 1 := ⟨by positivity,(div_lt_one (by positivity)).2 (lt_sqrt_of_sq_lt (by linarith))⟩
      refine ⟨_,m,(sq_eq_sq₀ (by unfold φ; positivity) ht.le).1 ?_⟩
      --> ⊢ φ (t / √(p + t ^ 2)) ^ 2 = t ^ 2
      rw [φ2 m,div_eq_iff (pos m).ne',div_pow,sq_sqrt (by positivity)]; field_simp; /-> ⊢ p = p + t ^ 2 - t ^ 2 -/ ring
  simp only [e,e2] at sw
  --> sw : ∫ (x : Space), √π / 2 * ((a + b * ‖x‖ ^ 2) * ga p P x / ‖x‖) = ∫ (y : ℝ) in Set.Ioi 0, rexp (-(p * y ^ 2 / (p + y ^ 2)) * ‖P‖ ^ 2) * (gv (p + y ^ 2) * (a + b * ((p / (p + y ^ 2)) ^ 2 * ‖P‖ ^ 2 + 3 / (2 * (p + y ^ 2)))))
  rw [integral_const_mul,← im,integral_image_eq_integral_abs_deriv_smul measurableSet_Ioo (f' := fun u => √p/((1-u^2)*√(1-u^2)))] at sw
  --> sw : √π / 2 * ∫ (a_1 : Space), (a + b * ‖a_1‖ ^ 2) * ga p P a_1 / ‖a_1‖ = ∫ (x : ℝ) in Set.Ioo 0 1, |√p / ((1 - x ^ 2) * √(1 - x ^ 2))| • (rexp (-(p * φ x ^ 2 / (p + φ x ^ 2)) * ‖P‖ ^ 2) * (gv (p + φ x ^ 2) * (a + b * ((p / (p + φ x ^ 2)) ^ 2 * ‖P‖ ^ 2 + 3 / (2 * (p + φ x ^ 2))))))
  · apply mul_left_cancel₀ (a := √π/2) (by positivity)
    --> ⊢ √π / 2 * … = √π / 2 * (2 * π / p * …)
    rw [sw,intervalIntegral.integral_of_le zero_le_one,integral_Ioc_eq_integral_Ioo,← integral_const_mul,← integral_const_mul]
    --> ⊢ ∫ (x : ℝ) in Set.Ioo 0 1, |√p / ((1 - x ^ 2) * √(1 - x ^ 2))| • (rexp (-(p * φ x ^ 2 / (p + φ x ^ 2)) * ‖P‖ ^ 2) * (gv (p + φ x ^ 2) * (a + b * ((p / (p + φ x ^ 2)) ^ 2 * ‖P‖ ^ 2 + 3 / (2 * (p + φ x ^ 2)))))) = ∫ (a_1 : ℝ) in Set.Ioo 0 1, √π / 2 * (2 * π / p * ((a + b * (‖P‖ ^ 2 * (1 - a_1 ^ 2) ^ 2 + 3 / (2 * p) * (1 - a_1 ^ 2))) * rexp (-(p * ‖P‖ ^ 2) * a_1 ^ 2))) ∂volume
    refine setIntegral_congr_fun measurableSet_Ioo fun u hu => ?_
    --> u : ℝ;  hu : u ∈ Set.Ioo 0 1
    --> ⊢ |√p / ((1 - u ^ 2) * √(1 - u ^ 2))| • (rexp (-(p * φ u ^ 2 / (p + φ u ^ 2)) * ‖P‖ ^ 2) * (gv (p + φ u ^ 2) * (a + b * ((p / (p + φ u ^ 2)) ^ 2 * ‖P‖ ^ 2 + 3 / (2 * (p + φ u ^ 2)))))) = √π / 2 * (2 * π / p * ((a + b * (‖P‖ ^ 2 * (1 - u ^ 2) ^ 2 + 3 / (2 * p) * (1 - u ^ 2))) * rexp (-(p * ‖P‖ ^ 2) * u ^ 2)))
    have q := pos hu
    --> q : 0 < 1 - u ^ 2
    have : p+φ u^2=p/(1-u^2) := by rw [φ2 hu]; field_simp; /-> ⊢ 1 - u ^ 2 + u ^ 2 = 1 -/ ring
    simp only [this,gv,smul_eq_mul]
    --> ⊢ |√p / ((1 - u ^ 2) * √(1 - u ^ 2))| * (rexp (-(p * φ u ^ 2 / (p / (1 - u ^ 2))) * ‖P‖ ^ 2) * (π / (p / (1 - u ^ 2)) * √(π / (p / (1 - u ^ 2))) * (a + b * ((p / (p / (1 - u ^ 2))) ^ 2 * ‖P‖ ^ 2 + 3 / (2 * (p / (1 - u ^ 2))))))) = …
    rw [φ2 hu,abs_of_pos (by positivity),sqrt_div pi_pos.le,sqrt_div h.le]; /-> ⊢ √p / ((1 - u ^ 2) * √(1 - u ^ 2)) * (rexp (-(p * (p * u ^ 2 / (1 - u ^ 2)) / (p / (1 - u ^ 2))) * ‖P‖ ^ 2) * (π / (p / (1 - u ^ 2)) * (√π / (√p / √(1 - u ^ 2))) * …)) = … -/ field_simp
  --> sw : √π / 2 * ∫ (a_1 : Space), (a + b * ‖a_1‖ ^ 2) * ga p P a_1 / ‖a_1‖ = ∫ (y : ℝ) in φ '' Set.Ioo 0 1, …
  --> ⊢ ∀ x ∈ Set.Ioo 0 1, HasDerivWithinAt φ (√p / ((1 - x ^ 2) * √(1 - x ^ 2))) (Set.Ioo 0 1) x
  · intro u hu; have q := pos hu
    --> u : ℝ;  hu : u ∈ Set.Ioo 0 1;  q : 0 < 1 - u ^ 2
    --> ⊢ HasDerivWithinAt φ (√p / ((1 - u ^ 2) * √(1 - u ^ 2))) (Set.Ioo 0 1) u
    refine ((((hasDerivAt_id u).const_mul √p).div (((hasDerivAt_pow 2 u).const_sub 1).sqrt q.ne') (by positivity)).congr_deriv ?_).hasDerivWithinAt
    --> ⊢ (√p * 1 * √(1 - u ^ 2) - √p * id u * (-(↑2 * u ^ (2 - 1)) / (2 * √(1 - u ^ 2)))) / √(1 - u ^ 2) ^ 2 = √p / ((1 - u ^ 2) * √(1 - u ^ 2))
    simp [sq_sqrt q.le]; field_simp; rw [sq_sqrt q.le]; /-> ⊢ 1 - u ^ 2 - -u ^ 2 = 1 -/ ring
  --> sw : √π / 2 * ∫ (a_1 : Space), (a + b * ‖a_1‖ ^ 2) * ga p P a_1 / ‖a_1‖ = ∫ (y : ℝ) in φ '' Set.Ioo 0 1, …
  --> ⊢ Set.InjOn φ (Set.Ioo 0 1)
  · intro u hu v hv e
    --> u : ℝ;  hu : u ∈ Set.Ioo 0 1;  v : ℝ;  hv : v ∈ Set.Ioo 0 1;  e : φ u = φ v  ⊢ u = v
    have := φ2 hu; rw [e,φ2 hv,div_eq_div_iff (pos hv).ne' (pos hu).ne'] at this
    --> this : p * v ^ 2 * (1 - u ^ 2) = p * u ^ 2 * (1 - v ^ 2)
    exact (sq_eq_sq₀ hu.1.le hv.1.le).1 (mul_left_cancel₀ h.ne' (by linarith))
def kr (m : ℕ) (x : Space) : ℝ := if m=0 then ‖x‖ else ‖x‖⁻¹
def kv (m : ℕ) (p x : ℝ) : ℝ := if m=0 then π/(p*p)*((1+2*x)*bo x+exp (-x)) else 2*π/p*bo x
lemma gker (m) {p : ℝ} (h : 0<p) (P : Space) : HI (fun x => ga p P x*kr m x) (kv m p (p*‖P‖^2)) := by
  unfold kr kv; split_ifs
  --> h✝ : m = 0
  --> ⊢ HI (fun x => ga p P x * ‖x‖) (π / (p * p) * ((1 + 2 * (p * ‖P‖ ^ 2)) * bo (p * ‖P‖ ^ 2) + rexp (-(p * ‖P‖ ^ 2))))
  · have i : Integrable fun x => ga p P x*‖x‖ := (gm2 h P 0 1 1).1.mono' (Continuous.aestronglyMeasurable (by unfold ga; fun_prop)) (.of_forall fun x => by
      --> x : Space  ⊢ ‖ga p P x * ‖x‖‖ ≤ (1 + 1 * ‖x - 0‖ ^ 2) * ga p P x
      have := gpos p P x; rw [norm_of_nonneg (by positivity),sub_zero,mul_comm]; gcongr; /-> this : 0 < ga p P x  ⊢ ‖x‖ ≤ 1 + 1 * ‖x‖ ^ 2 -/ nlinarith [norm_nonneg x])
    have e (x : Space) : ga p P x*‖x‖=(0+1*‖x‖^2)*ga p P x/‖x‖ := by
      by_cases z : ‖x‖=0
      --> z : ‖x‖ = 0
      · simp [z]
      --> z : ¬‖x‖ = 0
      field_simp; /-> ⊢ ga p P x * ‖x‖ ^ 2 = ga p P x * (0 + ‖x‖ ^ 2) -/ ring
    refine ⟨i,?_⟩
    --> ⊢ ∫ (x : Space), (fun x => ga p P x * ‖x‖) x = π / (p * p) * …
    rw [icg e,gcoul0 h P le_rfl zero_le_one (i.cg e)]
    --> ⊢ 2 * π / p * ∫ (u : ℝ) in 0..1, (0 + 1 * (‖P‖ ^ 2 * (1 - u ^ 2) ^ 2 + 3 / (2 * p) * (1 - u ^ 2))) * rexp (-(p * ‖P‖ ^ 2) * u ^ 2) = …
    generalize ‖P‖^2=d
    --> d : ℝ
    --> ⊢ 2 * π / p * ∫ (u : ℝ) in 0..1, (0 + 1 * (d * (1 - u ^ 2) ^ 2 + 3 / (2 * p) * (1 - u ^ 2))) * rexp (-(p * d) * u ^ 2) = π / (p * p) * ((1 + 2 * (p * d)) * bo (p * d) + rexp (-(p * d)))
    have := intervalIntegral.integral_eq_sub_of_hasDerivAt (a := 0) (b := 1) (f := fun u => (2*u-u^3)*exp (-(p*d)*u^2))
      (f' := fun u => 2*p*((0+1*(d*(1-u^2)^2+3/(2*p)*(1-u^2)))*exp (-(p*d)*u^2))-(1+2*p*d)*exp (-(p*d)*u^2))
      (fun u _ => ((((hasDerivAt_id u).const_mul 2).sub (hasDerivAt_pow 3 u)).mul ((hasDerivAt_pow 2 u).const_mul (-(p*d))).exp).congr_deriv (by simp; field_simp; ring)) (Continuous.intervalIntegrable (by fun_prop) _ _)
    --> this : ∫ (y : ℝ) in 0..1, 2 * p * ((0 + 1 * (d * (1 - y ^ 2) ^ 2 + 3 / (2 * p) * (1 - y ^ 2))) * rexp (-(p * d) * y ^ 2)) - (1 + 2 * p * d) * rexp (-(p * d) * y ^ 2) = (2 * 1 - 1 ^ 3) * rexp (-(p * d) * 1 ^ 2) - (2 * 0 - 0 ^ 3) * rexp (-(p * d) * 0 ^ 2)
    rw [intervalIntegral.integral_sub (Continuous.intervalIntegrable (by fun_prop) _ _) (Continuous.intervalIntegrable (by fun_prop) _ _),intervalIntegral.integral_const_mul,intervalIntegral.integral_const_mul,← bo] at this
    --> this : (2 * p * ∫ (x : ℝ) in 0..1, (0 + 1 * (d * (1 - x ^ 2) ^ 2 + 3 / (2 * p) * (1 - x ^ 2))) * rexp (-(p * d) * x ^ 2)) - (1 + 2 * p * d) * bo (p * d) = …
    have E (I J : ℝ) (e : 2*p*I=J) : 2*π/p*I=π/(p*p)*J := by rw [← e]; /-> ⊢ 2 * π / p * I = π / (p * p) * (2 * p * I) -/ field_simp
    apply E; norm_num at this ⊢; /-> this : (2 * p * ∫ (x : ℝ) in 0..1, … * rexp (-(p * d * x ^ 2))) - (1 + 2 * p * d) * bo (p * d) = rexp (-(p * d))  ⊢ 2 * p * ∫ (u : ℝ) in 0..1, … * rexp (-(p * d * u ^ 2)) = (1 + 2 * (p * d)) * bo (p * d) + rexp (-(p * d)) -/ linarith
  --> h✝ : ¬m = 0  ⊢ HI (fun x => ga p P x * ‖x‖⁻¹) (2 * π / p * bo (p * ‖P‖ ^ 2))
  · exact ⟨(gBI h P).c0,by simpa [bo,div_eq_mul_inv] using gcoul0 h P zero_le_one le_rfl (by simpa using (gBI h P).c0)⟩
lemma gnuc {p : ℝ} (h : 0<p) (P A : Space) : HI (fun x => ga p P x/‖x-A‖) (2*π/p*bo (p*‖P-A‖^2)) := by
  have k := gker 1 h (P-A)
  --> k : HI (fun x => ga p (P - A) x * kr 1 x) (kv 1 p (p * ‖P - A‖ ^ 2))
  exact HI.cg ⟨k.1.comp_sub_right A,(integral_sub_right_eq_self _ A).trans k.2⟩ (by simp [ga,kr,div_eq_mul_inv]) rfl
lemma HI.mp {α β} [MeasureSpace α] [MeasureSpace β] {f : β → ℝ} {v} (h : HI f v) {g : α → β} (m : MeasurePreserving g) : HI (fun x => f (g x)) v := …  -- left out, as it's much like another proof
lemma geri (m) {p q : ℝ} (h : 0<p) (k : 0<q) (P Q : Space) : HI (fun z : Space × Space => ga p P z.1*ga q Q z.2*kr m (z.1-z.2)) (gv (p+q)*kv m (p*q/(p+q)) (p*q/(p+q)*‖P-Q‖^2)) := by
  let F (z : Space × Space) := ga p P (z.1+z.2)*ga q Q z.2*kr m z.1
  have A (x) : HI (fun y => F (x,y)) (gv (p+q)*(ga (p*q/(p+q)) (P-Q) x*kr m x)) := by
    refine ((gm0 (add_pos h k) (cen p q (P-x) Q)).mul (kr m x*ga (p*q/(p+q)) Q (P-x))).cg (fun y => ?_) ?_
    --> y : Space  ⊢ kr m x * ga (p * q / (p + q)) Q (P - x) * ga (p + q) (cen p q (P - x) Q) y = F (x, y)
    · rw [mul_assoc,← gmul (add_pos h k)]; simp only [F,ga,show y-(P-x)=x+y-P by abel]; /-> ⊢ kr m x * (rexp (-p * ‖x + y - P‖ ^ 2) * rexp (-q * ‖y - Q‖ ^ 2)) = rexp (-p * ‖x + y - P‖ ^ 2) * rexp (-q * ‖y - Q‖ ^ 2) * kr m x -/ ring
    --> ⊢ kr m x * ga (p * q / (p + q)) Q (P - x) * gv (p + q) = gv (p + q) * (ga (p * q / (p + q)) (P - Q) x * kr m x)
    · simp only [ga,show P-x-Q= -(x-(P-Q)) by abel,norm_neg]; /-> ⊢ kr m x * rexp (-(p * q / (p + q)) * ‖x - (P - Q)‖ ^ 2) * gv (p + q) = gv (p + q) * (rexp (-(p * q / (p + q)) * ‖x - (P - Q)‖ ^ 2) * kr m x) -/ ring
  have B := (gker m (p := p*q/(p+q)) (by positivity) (P-Q)).mul (gv (p+q))
  --> B : HI (fun x => gv (p + q) * (ga (p * q / (p + q)) (P - Q) x * kr m x)) (gv (p + q) * kv m (p * q / (p + q)) (p * q / (p + q) * ‖P - Q‖ ^ 2))
  have i : Integrable F (volume.prod volume) := (integrable_prod_iff (Measurable.aestronglyMeasurable (by unfold F ga kr; split_ifs <;> fun_prop))).2 ⟨.of_forall fun x => (A x).1,B.1.cg fun x => by
    --> x : Space  ⊢ gv (p + q) * (ga (p * q / (p + q)) (P - Q) x * kr m x) = ∫ (y : Space), ‖F (x, y)‖
    rw [← (A x).2]; /-> ⊢ ∫ (x_1 : Space), (fun y => F (x, y)) x_1 = ∫ (y : Space), ‖F (x, y)‖ -/ exact icg fun y => (norm_of_nonneg (by unfold F ga kr; positivity)).symm⟩
  have C : HI F _ := ⟨i,(integral_prod F i).trans ((icg fun x => (A x).2).trans B.2)⟩
  --> C : HI F (gv (p + q) * kv m (p * q / (p + q)) (p * q / (p + q) * ‖P - Q‖ ^ 2))
  exact (C.mp (measurePreserving_sub_prod volume volume)).cg (by simp [F]) rfl

end
end
section

open MeasureTheory Real Finset Filter Topology Numerics
noncomputable section
syntax "S[" (ident ":" term),+ "]" term:67 : term
macro_rules
 | `(S[$i:ident : $n] $b) => `(Finset.sum (Finset.range $n) fun $i => $b)
 | `(S[$i:ident : $n, $[$j:ident : $m],*] $b) => `(Finset.sum (Finset.range $n) fun $i => S[$[$j:ident : $m],*] $b)
lemma mr {i n : ℕ} (h : i<n) : i∈range n := mem_range.2 h
lemma rm {i n : ℕ} (h : i∈range n) : i<n := mem_range.1 h
lemma sc {ι} {s : Finset ι} {f g : ι → ℝ} (h : ∀ i∈s, f i=g i) : s.sum f=s.sum g := sum_congr rfl h
macro "sr" : tactic => `(tactic| ((repeat (with_reducible refine sc fun _ _ => ?_)); first | done | ring1))
macro "ds" : tactic => `(tactic| simp only [mul_sum,sum_mul,sum_div])
lemma rot3 {α β γ} (s : Finset α) (t : Finset β) (u : Finset γ) (f : α → β → γ → ℝ) : ∑ a∈s,∑ b∈t,∑ c∈u,f a b c=∑ c∈u,∑ a∈s,∑ b∈t,f a b c := (sc fun _ _ => sum_comm).trans sum_comm
lemma rot4 (k l m n) (f : ℕ → ℕ → ℕ → ℕ → ℝ) : S[a:k,b:l,c:m,d:n] f a b c d=S[c:m,d:n,a:k,b:l] f a b c d := (rot3 ..).trans (sc fun _ _ => rot3 ..)
def QF (n : ℕ) (M : ℕ → ℕ → ℝ) (x : ℕ → ℝ) := S[i:n,j:n] x i*M i j*x j
lemma Numerics.psd.q {n M} (h : psd n M) (x) : 0≤QF n M x := h x
lemma qadd (n) (M N : ℕ → ℕ → ℝ) (x) : QF n (fun i j => M i j+N i j) x=QF n M x+QF n N x := by simp only [QF,mul_add,add_mul,sum_add_distrib]
lemma qsub (n) (M N : ℕ → ℕ → ℝ) (x) : QF n (fun i j => M i j-N i j) x=QF n M x-QF n N x := by simp only [QF,mul_sub,sub_mul,sum_sub_distrib]
lemma qmul (n c) (M : ℕ → ℕ → ℝ) (x) : QF n (fun i j => c*M i j) x=c*QF n M x := by unfold QF; ds; sr
lemma qdg (n) (d x : ℕ → ℝ) : QF n (fun i j => d i*dl i j) x=S[i:n] d i*x i^2 := sc fun i h => by simp [dl,rm h]; ring
lemma qdl (n x) : QF n dl x=S[i:n] x i^2 := by simpa using qdg n (fun _ => 1) x
lemma qtr (n) (M : ℕ → ℕ → ℝ) (x) : QF n (fun i j => M j i) x=QF n M x := by unfold QF; rw [sum_comm]; sr
lemma qcg {n} {M N : ℕ → ℕ → ℝ} (x) (h : ∀ i∈range n,∀ j∈range n,M i j=N i j) : QF n M x=QF n N x := sc fun i a => sc fun j b => by rw [h i a j b]
lemma qcomp (n m) (A M : ℕ → ℕ → ℝ) (x) : QF n (fun i j => S[a:m] A i a*S[b:m] A j b*M a b) x=QF m M fun a => S[i:n] x i*A i a := by
  unfold QF; ds; rw [rot4]; refine sc fun _ _ => sc fun _ _ => ?_; rw [sum_comm]; sr
lemma qsq (n m) (A : ℕ → ℕ → ℝ) (x) : QF n (fun i j => S[z:m] A z i*A z j) x=S[z:m] (S[i:n] x i*A z i)^2 := by
  simp only [QF,sq]; ds; rw [rot3]; /-> ⊢ ∑ c ∈ range m, ∑ a ∈ range n, ∑ b ∈ range n, x a * (A c a * A c b) * x b = ∑ x_1 ∈ range m, ∑ x_2 ∈ range n, ∑ i ∈ range n, x i * A x_1 i * (x x_2 * A x_1 x_2) -/ sr
section
variable {V : Type} [AddCommGroup V] [Module ℝ V]
def lc (n : ℕ) (c : ℕ → ℝ) (v : ℕ → V) : V := S[i:n] c i • v i
lemma step (K : V →ₗ[ℝ] V →ₗ[ℝ] ℝ) (s : ∀ f g,K f g=K g f) (n) (h : ∀ u : Fin (n+1) → V,∃ c : Fin (n+1) → ℝ,c≠0 ∧ 0≤K (∑ i,c i • u i) (∑ i,c i • u i))
    (x : ℕ → V) (d : ℕ → ℝ) (hd : ∀ i∈range n,0<d i) (p : ∀ c,QF n (fun i j => K (x i) (x j)) c+S[i:n] d i*c i^2≤0) (f) : 0≤K f f+S[i:n] K f (x i)^2/d i := by
  obtain ⟨c,c0,h⟩ := h (Fin.cons f fun i => x i)
  --> c : Fin (n + 1) → ℝ;  c0 : c ≠ 0
  --> h : 0 ≤ (K (∑ i, c i • Fin.cons f (fun i => x ↑i) i)) (∑ i, c i • Fin.cons f (fun i => x ↑i) i)
  obtain ⟨e,he⟩ : ∃ e : ℕ → ℝ,∀ i : Fin n,c i.succ=e i := ⟨fun i => if h : i<n then c (Fin.succ ⟨i,h⟩) else 0,fun i => by rw [eq_comm]; /-> i : Fin n  ⊢ (fun i => if h : i < n then c ⟨i, h⟩.succ else 0) ↑i = c i.succ -/ exact dif_pos i.2⟩
  have a : ∑ i,c i • (Fin.cons f fun i => x i : Fin (n+1) → V) i=c 0 • f+lc n e x := by simp [Fin.sum_univ_succ,he,lc,sum_range]
  have b : K (lc n e x) (lc n e x)=QF n (fun i j => K (x i) (x j)) e := by simp [lc,QF,mul_sum]; rw [sum_comm]; /-> ⊢ ∑ y ∈ range n, ∑ x_1 ∈ range n, e x_1 * (e y * (K (x y)) (x x_1)) = ∑ x_1 ∈ range n, ∑ x_2 ∈ range n, e x_1 * (K (x x_1)) (x x_2) * e x_2 -/ sr
  have g : K f (lc n e x)=S[i:n] e i*K f (x i) := by simp [lc]
  rw [a] at h; simp only [map_add,map_smul,LinearMap.add_apply,LinearMap.smul_apply,smul_eq_mul,b,s (lc n e x) f,g] at h
  --> h : 0 ≤ c 0 * (c 0 * (K f) f + ∑ i ∈ range n, e i * (K f) (x i)) + (c 0 * ∑ i ∈ range n, e i * (K f) (x i) + QF n (fun i j => (K (x i)) (x j)) e)
  have p := p e
  --> p : QF n (fun i j => (K (x i)) (x j)) e + ∑ i ∈ range n, d i * e i ^ 2 ≤ 0
  have z : c 0≠0 := fun z => c0 <| funext <| Fin.cases z fun i => by
    --> z : c 0 = 0;  i : Fin n  ⊢ c i.succ = 0 i.succ
    have := single_le_sum (f:=fun i => d i*e i^2) (fun i h => mul_nonneg (hd i h).le (sq_nonneg _)) (mr i.2)
    --> this : d ↑i * e ↑i ^ 2 ≤ ∑ x ∈ range n, d x * e x ^ 2
    rw [z] at h; rw [he]; by_contra q
    --> h : 0 ≤ 0 * (0 * (K f) f + ∑ i ∈ range n, e i * (K f) (x i)) + (0 * ∑ i ∈ range n, e i * (K f) (x i) + QF n (fun i j => (K (x i)) (x j)) e)
    --> q : ¬e ↑i = 0 i.succ  ⊢ False
    have := mul_pos (hd i (mr i.2)) (sq_pos_of_ne_zero q); /-> this : 0 < d ↑i * e ↑i ^ 2 -/ linarith
  have : S[i:n] 2*c 0*(e i*K f (x i))≤S[i:n] (d i*e i^2+c 0^2*(K f (x i)^2/d i)) := sum_le_sum fun i h => by
    --> i : ℕ;  h : i ∈ range n
    --> ⊢ 2 * c 0 * (e i * (K f) (x i)) ≤ d i * e i ^ 2 + c 0 ^ 2 * ((K f) (x i) ^ 2 / d i)
    have := hd i h; field_simp; /-> this : 0 < d i  ⊢ 2 * c 0 * e i * (K f) (x i) * d i ≤ e i ^ 2 * d i ^ 2 + c 0 ^ 2 * (K f) (x i) ^ 2 -/ nlinarith [sq_nonneg (d i*e i-c 0*K f (x i))]
  simp only [sum_add_distrib,←mul_sum] at this
  --> this : 2 * c 0 * ∑ i ∈ range n, e i * (K f) (x i) ≤ ∑ x ∈ range n, d x * e x ^ 2 + c 0 ^ 2 * ∑ i ∈ range n, (K f) (x i) ^ 2 / d i
  exact nonneg_of_mul_nonneg_right (by linarith) (sq_pos_of_ne_zero z)
end
notation "⟪" x "," y "⟫" => inner ℝ x y
section
variable {H : Type} [NormedAddCommGroup H] [InnerProductSpace ℝ H]
lemma icm (f g : H) : ⟪f,g⟫=⟪g,f⟫ := real_inner_comm _ _
lemma lcl (n c v) (f : H) : ⟪lc n c v,f⟫=S[i:n] c i*⟪v i,f⟫ := by simp [lc,sum_inner,real_inner_smul_left]
lemma lcr (n c v) (f : H) : ⟪f,lc n c v⟫=S[i:n] c i*⟪f,v i⟫ := by simp [lc,inner_sum,real_inner_smul_right]
lemma lcq (n c) (v : ℕ → H) : ⟪lc n c v,lc n c v⟫=QF n (fun i j => ⟪v i,v j⟫) c := by rw [lcl]; simp only [lcr,QF]; ds; /-> ⊢ ∑ x ∈ range n, ∑ i ∈ range n, c x * (c i * ⟪v x,v i⟫) = ∑ x ∈ range n, ∑ x_1 ∈ range n, c x * ⟪v x,v x_1⟫ * c x_1 -/ sr
lemma domi (n c) (v : ℕ → H) (f : H) (t : ℝ) : 2*t*(S[i:n] c i*⟪f,v i⟫)≤t^2*⟪f,f⟫+QF n (fun i j => ⟪v i,v j⟫) c := by
  have := real_inner_self_nonneg (x:=t • f-lc n c v)
  --> this : 0 ≤ ⟪t • f - lc n c v,t • f - lc n c v⟫
  rw [real_inner_sub_sub_self,lcq] at this; simp only [real_inner_smul_left,real_inner_smul_right] at this; rw [lcr] at this; /-> this : 0 ≤ t * (t * ⟪f,f⟫) - 2 * (t * ∑ i ∈ range n, c i * ⟪f,v i⟫) + QF n (fun i j => ⟪v i,v j⟫) c -/ linarith
end
end

end
section


open MeasureTheory Real Finset Filter Topology Numerics
noncomputable section
def pt (c : ℕ → ℝ) : Space := WithLp.toLp 2 fun k => c k/1000
lemma ptd (c d) : ‖pt c-pt d‖^2=(S[k:3] (c k-d k)^2)/1000000 := by rw [dsq]; simp [pt,sum_range_succ]; /-> ⊢ (c 0 / 1000 - d 0 / 1000) ^ 2 + (c 1 / 1000 - d 1 / 1000) ^ 2 + (c 2 / 1000 - d 2 / 1000) ^ 2 = ((c 0 - d 0) ^ 2 + (c 1 - d 1) ^ 2 + (c 2 - d 2) ^ 2) / 1000000 -/ ring
def NP (c : ℕ) := pt (Nc c)
lemma ovs (a b d) : ov a b d=ov b a d := by unfold ov; /-> ⊢ rexp (-(a * b / (a + b)) * d) * gvol (a + b) = rexp (-(b * a / (b + a)) * d) * gvol (b + a) -/ rw [add_comm a,mul_comm a]
lemma ove (a b A B) : ov a b (‖A-B‖^2)=ga (a*b/(a+b)) B A*gv (a+b) := rfl
def UU (C x : Space) := S[l:33] uc l*ga (ub l) C x
section
variable {a b u v : ℝ} (ha : 0<a) (hb : 0<b) (A B C D : Space)
include ha hb
lemma iov : HI (fun x => ga a A x*ga b B x) (ov a b (‖A-B‖^2)) :=
  ((gm0 (add_pos ha hb) _).mul _).cg (fun x => (gmul (add_pos ha hb) A B x).symm) rfl
lemma cen1 : ‖cen a b A B-A‖^2=(b/(a+b))^2*‖A-B‖^2 := by simp only [dsq,cenk]; field_simp; /-> ⊢ (a * A.ofLp 0 + b * B.ofLp 0 - A.ofLp 0 * (a + b)) ^ 2 + (a * A.ofLp 1 + b * B.ofLp 1 - (a + b) * A.ofLp 1) ^ 2 + (a * A.ofLp 2 + b * B.ofLp 2 - (a + b) * A.ofLp 2) ^ 2 = b ^ 2 * ((A.ofLp 0 - B.ofLp 0) ^ 2 + (A.ofLp 1 - B.ofLp 1) ^ 2 + (A.ofLp 2 - B.ofLp 2) ^ 2) -/ ring
lemma cen2 : ‖cen a b A B-B‖^2=(a/(a+b))^2*‖A-B‖^2 := by simp only [dsq,cenk]; field_simp; /-> ⊢ (a * A.ofLp 0 + b * B.ofLp 0 - B.ofLp 0 * (a + b)) ^ 2 + (a * A.ofLp 1 + b * B.ofLp 1 - (a + b) * B.ofLp 1) ^ 2 + (a * A.ofLp 2 + b * B.ofLp 2 - (a + b) * B.ofLp 2) ^ 2 = a ^ 2 * ((A.ofLp 0 - B.ofLp 0) ^ 2 + (A.ofLp 1 - B.ofLp 1) ^ 2 + (A.ofLp 2 - B.ofLp 2) ^ 2) -/ ring
lemma itk : ip (tg a A) (ga b B)=tk a b (‖A-B‖^2) := by
  refine (((gm2 (add_pos ha hb) (cen a b A B) A (3*a) (-2*a^2)).mul (ga (a*b/(a+b)) B A)).cg (fun x => ?_) ?_).2
  --> x : Space
  --> ⊢ ga (a * b / (a + b)) B A * ((3 * a + -2 * a ^ 2 * ‖x - A‖ ^ 2) * ga (a + b) (cen a b A B) x) = tg a A x * ga b B x
  · rw [tg,mul_assoc _ (ga a A x),gmul (add_pos ha hb)]; /-> ⊢ … = (3 * a + -2 * a ^ 2 * ‖x - A‖ ^ 2) * (ga (a * b / (a + b)) B A * ga (a + b) (cen a b A B) x) -/ ring
  --> ⊢ ga (a * b / (a + b)) B A * (gv (a + b) * (3 * a + -2 * a ^ 2 * (‖cen a b A B - A‖ ^ 2 + 3 / (2 * (a + b))))) = tk a b (‖A - B‖ ^ 2)
  · rw [tk,ove,cen1 ha hb]; field_simp; /-> ⊢ ga (a * b / (a + b)) B A * gv (a + b) * ((a + b) ^ 2 * 3 + -(a * (b ^ 2 * 2 * ‖A - B‖ ^ 2 + (a + b) * 3))) = b * ga (a * b / (a + b)) B A * gv (a + b) * ((a + b) * 3 - a * b * 2 * ‖A - B‖ ^ 2) -/ ring
lemma itt : ip (tg a A) (tg b B)=tt a b (‖A-B‖^2) := by
  refine (((gm4 (add_pos ha hb) (cen a b A B) A B (3*a) (-2*a^2) (3*b) (-2*b^2)).mul (ga (a*b/(a+b)) B A)).cg (fun x => ?_) ?_).2
  --> x : Space
  --> ⊢ ga (a * b / (a + b)) B A * ((3 * a + -2 * a ^ 2 * ‖x - A‖ ^ 2) * (3 * b + -2 * b ^ 2 * ‖x - B‖ ^ 2) * ga (a + b) (cen a b A B) x) = tg a A x * tg b B x
  · symm; rw [tg,tg,mul_mul_mul_comm,gmul (add_pos ha hb)]; /-> ⊢ … * (ga (a * b / (a + b)) B A * ga (a + b) (cen a b A B) x) = ga (a * b / (a + b)) B A * ((3 * a + -2 * a ^ 2 * ‖x - A‖ ^ 2) * (3 * b + -2 * b ^ 2 * ‖x - B‖ ^ 2) * ga (a + b) (cen a b A B) x) -/ ring
  --> ⊢ ga (a * b / (a + b)) B A * (gv (a + b) * ((3 * a + -2 * a ^ 2 * (‖cen a b A B - A‖ ^ 2 + 3 / (2 * (a + b)))) * (3 * b + -2 * b ^ 2 * (‖cen a b A B - B‖ ^ 2 + 3 / (2 * (a + b)))) + -2 * a ^ 2 * (-2 * b ^ 2) * (3 / (2 * (a + b) ^ 2) + (‖cen a b A B - A‖ ^ 2 + ‖cen a b A B - B‖ ^ 2 - ‖A - B‖ ^ 2) / (a + b)))) = tt a b (‖A - B‖ ^ 2)
  · rw [tt,ove,cen1 ha hb,cen2 ha hb]; field_simp; /-> ⊢ ga (a * b / (a + b)) B A * gv (a + b) * (((a + b) ^ 2 * 3 + -(a * (b ^ 2 * 2 * ‖A - B‖ ^ 2 + (a + b) * 3))) * ((a + b) ^ 2 * 3 + -(b * (a ^ 2 * 2 * ‖A - B‖ ^ 2 + (a + b) * 3))) + a * b * (a + b) * 2 * ((a + b) * 3 + 2 * ‖A - B‖ ^ 2 * (b ^ 2 + a ^ 2 - (a + b) ^ 2))) = a * b * ga (a * b / (a + b)) B A * gv (a + b) * ((a + b) * ((a + b) * 15 - a * b * ‖A - B‖ ^ 2 * 20) + a ^ 2 * b ^ 2 * ‖A - B‖ ^ 4 * 4) -/ ring
lemma i3 (hu : 0≤u) (s t : ℝ) : HI (fun x => (s+t*‖x-A‖^2)*(ga a A x*ga b B x*ga u C x)) (o3 a b u (‖A-B‖^2) (‖A-C‖^2) (‖B-C‖^2)*(s+t*(((b+u)*(b*‖A-B‖^2+u*‖A-C‖^2)-b*u*‖B-C‖^2)/(a+b+u)^2+3/(2*(a+b+u))))) := by
  have p : 0<a+b+u := by positivity
  refine ((gm2 p ((a+b+u)⁻¹ • (a • A+b • B+u • C)) A s t).mul (exp (-(a*b*‖A-B‖^2+u*(a*‖A-C‖^2+b*‖B-C‖^2))/(a+b+u)))).cg (fun x => ?_) ?_
  --> x : Space
  --> ⊢ rexp (-(a * b * ‖A - B‖ ^ 2 + u * (a * ‖A - C‖ ^ 2 + b * ‖B - C‖ ^ 2)) / (a + b + u)) * ((s + t * ‖x - A‖ ^ 2) * ga (a + b + u) ((a + b + u)⁻¹ • (a • A + b • B + u • C)) x) = …
  · rw [mul_left_comm]; congr 1; simp only [ga,←exp_add,dsq]; congr 1; simp; field_simp; ring
  --> ⊢ rexp (-(a * b * ‖A - B‖ ^ 2 + u * (a * ‖A - C‖ ^ 2 + b * ‖B - C‖ ^ 2)) / (a + b + u)) * (gv (a + b + u) * (s + t * (‖(a + b + u)⁻¹ • (a • A + b • B + u • C) - A‖ ^ 2 + 3 / (2 * (a + b + u))))) = … * …
  · rw [←mul_assoc]; congr 4; simp only [dsq]; simp; field_simp; ring
lemma i4 (hu : 0≤u) (hv : 0≤v) : HI (fun x => ga a A x*ga b B x*ga u C x*ga v D x) (π*spi*o4 (a+b+u+v) (-(a*b*‖A-B‖^2)-u*(a*‖A-C‖^2+b*‖B-C‖^2)-v*(a*‖A-D‖^2+b*‖B-D‖^2+u*‖C-D‖^2))) := by
  have p : 0<a+b+u+v := by positivity
  have this (x : ℝ) : π*spi*o4 (a+b+u+v) x=exp (x/(a+b+u+v))*gv (a+b+u+v) := by rw [o4,gv,spi,sqrt_div pi_pos.le]; /-> ⊢ π * √π * (rexp (x / (a + b + u + v)) / ((a + b + u + v) * √(a + b + u + v))) = rexp (x / (a + b + u + v)) * (π / (a + b + u + v) * (√π / √(a + b + u + v))) -/ field_simp
  rw [this]
  --> ⊢ HI … (rexp (… / (a + b + u + v)) * gv (a + b + u + v))
  refine ((gm0 p ((a+b+u+v)⁻¹ • (a • A+b • B+u • C+v • D))).mul _).cg (fun x => ?_) rfl
  --> x : Space
  --> ⊢ … * ga (a + b + u + v) ((a + b + u + v)⁻¹ • (a • A + b • B + u • C + v • D)) x = ga a A x * ga b B x * ga u C x * ga v D x
  simp only [ga,←exp_add,dsq]; congr 1; simp; field_simp; ring
variable [FF]
lemma iu3 : ip (ga a A) (fun x => UU C x*ga b B x)=u3 a b (‖A-B‖^2) (‖A-C‖^2) (‖B-C‖^2) := by
  refine ((HI.sum _ fun l h => (i3 ha hb A B C (f_u0 l h).1 1 0).mul (uc l)).cg (fun x => ?_) ?_).2
  --> x : Space
  --> ⊢ ∑ i ∈ range 33, uc i * ((1 + 0 * ‖x - A‖ ^ 2) * (ga a A x * ga b B x * ga (ub i) C x)) = ga a A x * (fun x => UU C x * ga b B x) x
  · unfold UU; ds; /-> ⊢ … = ∑ i ∈ range 33, ga a A x * (uc i * ga (ub i) C x * ga b B x) -/ sr
  --> ⊢ ∑ i ∈ range 33, uc i * (o3 a b (ub i) (‖A - B‖ ^ 2) (‖A - C‖ ^ 2) (‖B - C‖ ^ 2) * (1 + 0 * (((b + ub i) * (b * ‖A - B‖ ^ 2 + ub i * ‖A - C‖ ^ 2) - b * ub i * ‖B - C‖ ^ 2) / (a + b + ub i) ^ 2 + 3 / (2 * (a + b + ub i))))) = …
  · unfold u3; /-> ⊢ … = ∑ l ∈ range 33, uc l * o3 a b (ub l) (‖A - B‖ ^ 2) (‖A - C‖ ^ 2) (‖B - C‖ ^ 2) -/ sr
lemma it3 : ip (tg a A) (fun x => UU C x*ga b B x)=t3 a b (‖A-B‖^2) (‖A-C‖^2) (‖B-C‖^2) := by
  refine ((HI.sum _ fun l h => (i3 ha hb A B C (f_u0 l h).1 (3*a) (-2*a^2)).mul (uc l)).cg (fun x => ?_) ?_).2
  --> x : Space
  --> ⊢ ∑ i ∈ range 33, uc i * ((3 * a + -2 * a ^ 2 * ‖x - A‖ ^ 2) * (ga a A x * ga b B x * ga (ub i) C x)) = tg a A x * (fun x => UU C x * ga b B x) x
  · unfold UU tg; ds; /-> ⊢ … = ∑ i ∈ range 33, (3 * a + -2 * a ^ 2 * ‖x - A‖ ^ 2) * ga a A x * (uc i * ga (ub i) C x * ga b B x) -/ sr
  --> ⊢ ∑ i ∈ range 33, uc i * (o3 a b (ub i) (‖A - B‖ ^ 2) (‖A - C‖ ^ 2) (‖B - C‖ ^ 2) * (3 * a + -2 * a ^ 2 * (((b + ub i) * (b * ‖A - B‖ ^ 2 + ub i * ‖A - C‖ ^ 2) - b * ub i * ‖B - C‖ ^ 2) / (a + b + ub i) ^ 2 + 3 / (2 * (a + b + ub i))))) = …
  · refine sc fun l h => ?_; have := (f_u0 l h).1; congr 2; field_simp; /-> l : ℕ;  h : l ∈ range 33;  this : 0 ≤ ub l  ⊢ 3 * (a + b + ub l) ^ 2 + -(a * (2 * ((b + ub l) * (b * ‖A - B‖ ^ 2 + ub l * ‖A - C‖ ^ 2) - b * ub l * ‖B - C‖ ^ 2) + 3 * (a + b + ub l))) = 3 * (b + ub l) * (a + b + ub l) - a * 2 * ((b + ub l) * (b * ‖A - B‖ ^ 2 + ub l * ‖A - C‖ ^ 2) - b * ub l * ‖B - C‖ ^ 2) -/ ring
lemma iu4 : ip (fun x => UU C x*ga a A x) (fun x => UU D x*ga b B x)=u4 (a+b) (a*b*‖A-B‖^2) (a*‖A-C‖^2+b*‖B-C‖^2) (a*‖A-D‖^2+b*‖B-D‖^2) (‖C-D‖^2) := by
  refine ((HI.sum _ fun l h => HI.sum _ fun m k => (i4 ha hb A B C D (f_u0 l h).1 (f_u0 m k).1).mul (uc l*uc m)).cg (fun x => ?_) ?_).2
  --> x : Space
  --> ⊢ ∑ i ∈ range 33, ∑ i_1 ∈ range 33, uc i * uc i_1 * (ga a A x * ga b B x * ga (ub i) C x * ga (ub i_1) D x) = (fun x => UU C x * ga a A x) x * (fun x => UU D x * ga b B x) x
  · unfold UU; ds; rw [sum_comm]; /-> ⊢ ∑ y ∈ range 33, ∑ x_1 ∈ range 33, uc x_1 * uc y * (ga a A x * ga b B x * ga (ub x_1) C x * ga (ub y) D x) = ∑ x_1 ∈ range 33, ∑ i ∈ range 33, uc i * ga (ub i) C x * ga a A x * (uc x_1 * ga (ub x_1) D x * ga b B x) -/ sr
  --> ⊢ ∑ i ∈ range 33, ∑ i_1 ∈ range 33, uc i * uc i_1 * (π * spi * o4 (a + b + ub i + ub i_1) (-(a * b * ‖A - B‖ ^ 2) - ub i * (a * ‖A - C‖ ^ 2 + b * ‖B - C‖ ^ 2) - ub i_1 * (a * ‖A - D‖ ^ 2 + b * ‖B - D‖ ^ 2 + ub i * ‖C - D‖ ^ 2))) = …
  · unfold u4 u4i; ds; /-> ⊢ … = ∑ x ∈ range 33, ∑ i ∈ range 33, π * spi * (uc x * (uc i * o4 (a + b + ub x + ub i) (-(a * b * ‖A - B‖ ^ 2) - ub x * (a * ‖A - C‖ ^ 2 + b * ‖B - C‖ ^ 2) - ub i * (a * ‖A - D‖ ^ 2 + b * ‖B - D‖ ^ 2 + ub x * ‖C - D‖ ^ 2)))) -/ sr
end
lemma boye (x) : boy x=bo x := by
  unfold boy; split_ifs with h
  --> h : x < 1e-6  ⊢ boys 0 x = bo x
  · simp [boys,bo]
  --> h : ¬x < 1e-6  ⊢ bo1 √x = bo x
  have p : 0<x := by linarith
  have q := sqrt_pos.2 p
  --> q : 0 < √x
  have := intervalIntegral.integral_comp_mul_left (fun t => exp (-t^2)) q.ne' (a:=0) (b:=1)
  --> this : ∫ (x_1 : ℝ) in 0..1, rexp (-(√x * x_1) ^ 2) = (√x)⁻¹ • ∫ (x : ℝ) in √x * 0..√x * 1, rexp (-x ^ 2)
  simp only [mul_pow,sq_sqrt p.le,mul_zero,mul_one,smul_eq_mul] at this
  --> this : ∫ (x_1 : ℝ) in 0..1, rexp (-(x * x_1 ^ 2)) = (√x)⁻¹ * ∫ (x : ℝ) in 0..√x, rexp (-x ^ 2)
  simp only [bo,neg_mul,this,bo1,Numerics.erf,spi]; field_simp
lemma kerne (m) {p q : ℝ} (h : 0<p) (k : 0<q) (d) : gv (p+q)*kv m (p*q/(p+q)) (p*q/(p+q)*d)=gv p*gv q*kern m (p*q/(p+q)) d := by
  simp only [kv,kern,boye,gv,spi,sqrt_div pi_pos.le,sqrt_div (mul_pos h k).le,sqrt_mul h.le]
  split_ifs <;> field_simp
  --> h✝ : m = 0
  --> ⊢ (p + q) * ((p + q + p * q * 2 * d) * bo (p * q * d / (p + q)) + (p + q) * rexp (-(p * q * d / (p + q)))) * √p ^ 2 * √q ^ 2 = p * q * √(p + q) ^ 2 * ((p + q + p * q * 2 * d) * bo (p * q * d / (p + q)) + (p + q) * rexp (-(p * q * d / (p + q))))
  rw [sq_sqrt h.le,sq_sqrt k.le,sq_sqrt (add_pos h k).le]; /-> ⊢ … * p * q = p * q * (p + q) * … -/ ring
abbrev HH := Lp ℝ 2 (volume : Measure Space)
open Classical in
def tl (f : Fn) : HH := if h : MemLp f 2 then h.toLp f else 0
lemma tla {f : Fn} (h : MemLp f 2) : tl f=ᵐ[volume] f := by rw [tl,dif_pos h]; /-> ⊢ ↑↑(MemLp.toLp f h) =ᵐ[volume] f -/ exact h.coeFn_toLp
lemma inn (f g : HH) : ⟪f,g⟫=∫ x,f x*g x := by rw [MeasureTheory.L2.inner_def]; exact icg fun x => by simp [mul_comm]
lemma tli {f g : Fn} (h : MemLp f 2) (k : MemLp g 2) : ⟪tl f,tl g⟫=ip f g := (inn _ _).trans (integral_congr_ae ((tla h).mul (tla k)))
def VV : Submodule ℝ Fn where
  carrier := {f | Sm f}
  zero_mem' := ⟨differentiable_const _,BI.zero,fun k => by convert BI.zero; /-> x✝ : Space  ⊢ pd k 0 x✝ = 0 -/ simp [pd]⟩
  add_mem' {f g} h l := ⟨h.d.add l.d,h.b.add l.b,fun k => by convert (h.g k).add (l.g k) using 1; /-> ⊢ pd k (f + g) = fun x => pd k f x + pd k g x -/ exact funext fun x => ((hd k (h.d x)).add (hd k (l.d x))).eq⟩
  smul_mem' c f h := ⟨h.d.const_smul c,h.b.smul c,fun k => by convert (h.g k).smul c using 1; /-> ⊢ pd k (c • f) = fun x => c * pd k f x -/ exact funext fun x => ((hd k (h.d x)).smul c).eq⟩
lemma vs (f : VV) : Sm f.1 := f.2
def mkL (T : VV → Fn) (m : ∀ f,MemLp (T f) 2) (a : ∀ f g x,T (f+g) x=T f x+T g x) (s : ∀ (c : ℝ) f x,T (c • f) x=c*T f x) : VV →ₗ[ℝ] HH where
  toFun f := tl (T f)
  map_add' f g := by rw [show T (f+g)=T f+T g from funext (a f g)]; simp only [tl,dif_pos (m _),dif_pos ((m f).add (m g))]; /-> ⊢ MemLp.toLp (T f + T g) ⋯ = MemLp.toLp (T f) ⋯ + MemLp.toLp (T g) ⋯ -/ rfl
  map_smul' c f := by rw [show T (c • f)=c • T f from funext (s c f)]; simp only [tl,dif_pos (m _),dif_pos ((m f).const_smul c)]; /-> ⊢ MemLp.toLp (c • T f) ⋯ = (RingHom.id ℝ) c • MemLp.toLp (T f) ⋯ -/ rfl
def JL := mkL (·.1) (fun f => (vs f).b.l2) (fun _ _ _ => rfl) fun _ _ _ => rfl
def DL (k) := mkL (pd k ·.1) (fun f => ((vs f).g k).l2) (fun f g x => ((hd k ((vs f).d x)).add (hd k ((vs g).d x))).eq) fun c f x => ((hd k ((vs f).d x)).smul c).eq
lemma jj (f g) : ⟪JL f,JL g⟫=ip f.1 g.1 := tli (vs f).b.l2 (vs g).b.l2
def gV (a : ℝ) (A : Space) : VV := if h : 0<a then ⟨ga a A,gSm h A⟩ else 0
lemma gVe {a} (h : 0<a) (A) : (gV a A).1=ga a A := by rw [gV,dif_pos h]
lemma lce (n c) (v : ℕ → VV) (x) : (lc n c v).1 x=S[i:n] c i*(v i).1 x := by simp [lc]
lemma Nds (i j) : Nd i j=Nd j i := by unfold Nd; /-> ⊢ ∑ k ∈ range 3, (Nc i k - Nc j k) ^ 2 = ∑ k ∈ range 3, (Nc j k - Nc i k) ^ 2 -/ sr
lemma NPd (i j) : ‖NP i-NP j‖^2=Nd i j/1000000 := ptd _ _
lemma chio [FF] {s t} (hs : s∈range 4) (ht : t∈range 4) (n : s≠t) {v : ℝ} (h : ∀ g∈range 4,chi s g*chi t g*v=v) : v=0 := by
  have := sc h; rw [←sum_mul,f_chi s hs t ht] at this; /-> this : ↑(if s = t then 4 else 0) * v = ∑ i ∈ range 4, v -/ simpa [n] using this.symm
lemma g12 {g} (h : g∈range 4) : g∈range 12 := by simp at *; /-> h : g < 4  ⊢ g < 12 -/ omega
end

end
section

open MeasureTheory Real Finset Filter Topology Numerics
noncomputable section
lemma cend {a b c d : ℝ} (p : 0<a+b) (q : 0<c+d) (A B C D) : ‖cen a b A B-cen c d C D‖^2=(a*c*‖A-C‖^2+a*d*‖A-D‖^2+b*c*‖B-C‖^2+b*d*‖B-D‖^2)/((a+b)*(c+d))-a*b*‖A-B‖^2/(a+b)^2-c*d*‖C-D‖^2/(c+d)^2 := by simp only [dsq,cenk]; field_simp; ring
variable [FF]
def Xp (i : ℕ) := pt (Xc i)
def Xg (i : ℕ) := ga (Xa i) (Xp i)
def Xv (i : ℕ) := gV (Xa i) (Xp i)
lemma Xpd (i j) : ‖Xp i-Xp j‖^2=Xd i j/1000000 := ptd _ _
lemma Xpn (i j) : ‖Xp i-NP j‖^2=Xdn i j/1000000 := ptd _ _
lemma Xds (i j) : Xd i j=Xd j i := by unfold Xd; /-> ⊢ ∑ k ∈ range 3, (Xc i k - Xc j k) ^ 2 = ∑ k ∈ range 3, (Xc j k - Xc i k) ^ 2 -/ sr
lemma Xlt {g i} (h : g∈range 12) (k : i∈range Xn) : Xpe g i∈range Xn := mr (f_Xperm g h i k).1
lemma Xae {g i} (h : g∈range 12) (k : i∈range Xn) : Xa (Xpe g i)=Xa i := (f_Xperm g h i k).2.1
def Pp (i : ℕ) := pt (Pc i)
def Pg (i : ℕ) := ga (Pa i) (Pp i)
def Pv (i : ℕ) := gV (Pa i) (Pp i)
lemma Ppd (i j) : ‖Pp i-Pp j‖^2=Pd i j/1000000 := ptd _ _
lemma Ppn (i j) : ‖Pp i-NP j‖^2=Pdn i j/1000000 := ptd _ _
lemma Pds (i j) : Pd i j=Pd j i := by unfold Pd; /-> ⊢ ∑ k ∈ range 3, (Pc i k - Pc j k) ^ 2 = ∑ k ∈ range 3, (Pc j k - Pc i k) ^ 2 -/ sr
lemma Plt {g i} (h : g∈range 12) (k : i∈range Pn) : Ppe g i∈range Pn := mr (f_Pperm g h i k).1
lemma Pae {g i} (h : g∈range 12) (k : i∈range Pn) : Pa (Ppe g i)=Pa i := (f_Pperm g h i k).2.1
lemma Psum {g} (h : g∈range 12) {f k : ℕ → ℝ} (e : ∀ i∈range Pn,k i=f (Ppe g i)) : (range Pn).sum k=(range Pn).sum f := by
  have I : Set.InjOn (Ppe g) (range Pn) := fun i a j b e => by rw [←(f_Pperm g h i a).2.2,e,(f_Pperm g h j b).2.2]
  exact sum_nbij (Ppe g) (fun i => Plt h) I (surjOn_of_injOn_of_card_le _ (fun i => Plt h) I le_rfl) e
def Pe (i j k l : ℕ) := PS i j*PS k l*kern 0 ((Pa i+Pa j)*(Pa k+Pa l)/(Pa i+Pa j+(Pa k+Pa l))) (‖cen (Pa i) (Pa j) (Pp i) (Pp j)-cen (Pa k) (Pa l) (Pp k) (Pp l)‖^2)
lemma Pe1 (i j k l) : Pe i j k l=Pe j i k l := by unfold Pe PS cen; rw [ovs (Pa i),Pds i,add_comm (Pa i),add_comm (Pa i • _)]
lemma Pe2 (i j k l) : Pe i j k l=Pe k l i j := by unfold Pe; /-> ⊢ PS i j * PS k l * kern 0 ((Pa i + Pa j) * (Pa k + Pa l) / (Pa i + Pa j + (Pa k + Pa l))) (‖cen (Pa i) (Pa j) (Pp i) (Pp j) - cen (Pa k) (Pa l) (Pp k) (Pp l)‖ ^ 2) = PS k l * PS i j * kern 0 ((Pa k + Pa l) * (Pa i + Pa j) / (Pa k + Pa l + (Pa i + Pa j))) (‖cen (Pa k) (Pa l) (Pp k) (Pp l) - cen (Pa i) (Pa j) (Pp i) (Pp j)‖ ^ 2) -/ rw [norm_sub_rev,mul_comm (PS i j),mul_comm (Pa i+_),add_comm (Pa i+_)]
lemma Pe3 (i j k l) : Pe i j k l=Pe i j l k := by rw [Pe2,Pe1,Pe2]
section
variable {i j k l g : ℕ} (hi : i∈range Pn) (hj : j∈range Pn) (hk : k∈range Pn) (hl : l∈range Pn)
include hi hj hk hl
lemma Pei : HI (fun z : Space×Space => (Pg i z.1*Pg j z.1)*(Pg k z.2*Pg l z.2)*kr 0 (z.1-z.2)) (Pe i j k l) := by
  have p := add_pos (f_Ppos i hi) (f_Ppos j hj); have q := add_pos (f_Ppos k hk) (f_Ppos l hl)
  --> p : 0 < Pa i + Pa j;  q : 0 < Pa k + Pa l
  have := geri 0 p q (cen (Pa i) (Pa j) (Pp i) (Pp j)) (cen (Pa k) (Pa l) (Pp k) (Pp l))
  --> this : HI (fun z => ga (Pa i + Pa j) (cen (Pa i) (Pa j) (Pp i) (Pp j)) z.1 * ga (Pa k + Pa l) (cen (Pa k) (Pa l) (Pp k) (Pp l)) z.2 * kr 0 (z.1 - z.2)) (gv (Pa i + Pa j + (Pa k + Pa l)) * kv 0 ((Pa i + Pa j) * (Pa k + Pa l) / (Pa i + Pa j + (Pa k + Pa l))) ((Pa i + Pa j) * (Pa k + Pa l) / (Pa i + Pa j + (Pa k + Pa l)) * ‖cen (Pa i) (Pa j) (Pp i) (Pp j) - cen (Pa k) (Pa l) (Pp k) (Pp l)‖ ^ 2))
  rw [kerne _ p q] at this
  --> this : HI … (gv (Pa i + Pa j) * gv (Pa k + Pa l) * kern 0 … (… ^ 2))
  simp only [Pg,gmul p,gmul q,Pe,PS,←Ppd,ove]
  exact (this.mul (ga (Pa i*Pa j/(Pa i+Pa j)) (Pp j) (Pp i)*ga (Pa k*Pa l/(Pa k+Pa l)) (Pp l) (Pp k))).cg (fun _ => by ring) (by ring)
lemma Peg (h : g∈range 12) : Pe (Ppe g i) (Ppe g j) (Ppe g k) (Ppe g l)=Pe i j k l := by
  have p := add_pos (f_Ppos i hi) (f_Ppos j hj); have q := add_pos (f_Ppos k hk) (f_Ppos l hl)
  --> p : 0 < Pa i + Pa j;  q : 0 < Pa k + Pa l
  simp only [Pe,PS,Pae h,hi,hj,hk,hl,cend p q,Ppd,f_Pdist g h]
lemma Pef : PEf (Pti i j) (Pti k l)=Pe i j k l := by
  have this (t u) : PEf t u=Pe (PtI t) (PtJ t) (PtI u) (PtJ u) := by simp only [Pe,dsq,cenk]; simp only [sq]; rfl
  rw [this]
  --> ⊢ Pe (PtI (Pti i j)) (PtJ (Pti i j)) (PtI (Pti k l)) (PtJ (Pti k l)) = Pe i j k l
  rcases f_Ptri i hi j hj with a|a <;> rcases f_Ptri k hk l hl with b|b <;> rw [a.1,a.2,b.1,b.2]
  --> a : PtI (Pti i j) = i ∧ PtJ (Pti i j) = j;  b : PtI (Pti k l) = l ∧ PtJ (Pti k l) = k
  --> ⊢ Pe i j l k = Pe i j k l
  exacts [Pe3 ..,Pe1 ..,(Pe1 ..).trans (Pe3 ..)]
lemma PEe : PE i j k l=Pe i j k l := by
  obtain ⟨g,f,a,b⟩ := f_Pcls i hi j hj
  --> g : Pcg i j < 12;  f : Pfl i j < 2;  a : Prep (Pcl i j) (Pfl i j) = Ppe (Pcg i j) i
  --> b : Prep (Pcl i j) (1 - Pfl i j) = Ppe (Pcg i j) j
  have g := mr g
  --> g : Pcg i j ∈ range 12
  unfold PE PEt
  --> ⊢ PEf (Pti (Prep (Pcl i j) 0) (Prep (Pcl i j) 1)) (Pti (Ppe (Pcg i j) k) (Ppe (Pcg i j) l)) = Pe i j k l
  interval_cases Pfl i j <;> norm_num at b <;> rw [a,b,Pef (Plt g ‹_›) (Plt g ‹_›) (Plt g hk) (Plt g hl),Peg ‹_› ‹_› hk hl g]
  --> f : 1 < 2;  a : Prep (Pcl i j) 1 = Ppe (Pcg i j) i;  b : Prep (Pcl i j) 0 = Ppe (Pcg i j) j
  --> ⊢ Pe j i k l = Pe i j k l
  exact Pe1 ..
end
def Pf (a : ℕ) (x : Space) := S[i:Pn] PC a i*Pg i x
def Po (a : ℕ) := lc Pn (PC a) Pv
lemma Poe (a) : (Po a).1=Pf a := funext fun x => (lce ..).trans (sc fun i h => by rw [Pv,gVe (f_Ppos i h)]; /-> ⊢ PC a i * ga (Pa i) (Pp i) x = PC a i * Pg i x -/ rfl)
lemma Psm (a) : Sm (Pf a) := Poe a ▸ vs _
lemma PSi (a b) : HI (fun x => Pf a x*Pf b x) (PS2 a b) := by
  refine (HI.sum _ fun i h => (HI.sum _ fun j k => (iov (f_Ppos i h) (f_Ppos j k) (Pp i) (Pp j)).mul (PC b j)).mul (PC a i)).cg (fun x => ?_) ?_
  --> x : Space
  --> ⊢ ∑ i ∈ range Pn, PC a i * ∑ i_1 ∈ range Pn, PC b i_1 * (ga (Pa i) (Pp i) x * ga (Pa i_1) (Pp i_1) x) = Pf a x * Pf b x
  · rw [Pf,Pf,sum_mul_sum]; unfold Pg; ds; /-> ⊢ ∑ x_1 ∈ range Pn, ∑ i ∈ range Pn, PC a x_1 * (PC b i * (ga (Pa x_1) (Pp x_1) x * ga (Pa i) (Pp i) x)) = ∑ i ∈ range Pn, ∑ j ∈ range Pn, PC a i * ga (Pa i) (Pp i) x * (PC b j * ga (Pa j) (Pp j) x) -/ sr
  --> ⊢ ∑ i ∈ range Pn, PC a i * ∑ i_1 ∈ range Pn, PC b i_1 * ov (Pa i) (Pa i_1) (‖Pp i - Pp i_1‖ ^ 2) = PS2 a b
  · simp only [Ppd]; /-> ⊢ ∑ x ∈ range Pn, PC a x * ∑ x_1 ∈ range Pn, PC b x_1 * ov (Pa x) (Pa x_1) (Pd x x_1 / 1000000) = PS2 a b -/ rfl
def Phf (a c i j : ℕ) := S[l:Pn,k:Pn] PC a k*PC c l*Pe i j l k
lemma PHe {a c i j} (ha : a∈range 51) (hc : c∈range 51) (hi : i∈range Pn) (hj : j∈range Pn) : PH3 a c i j=Phf a c i j := by
  have g := mr (f_Pcls i hi j hj).1
  --> g : Pcg i j ∈ range 12
  unfold PH3 PH2 PH1 PCt Phf; ds; rw [rot4]; symm
  --> ⊢ ∑ l ∈ range Pn, ∑ k ∈ range Pn, PC a k * PC c l * Pe i j l k = ∑ c_1 ∈ range Pn, ∑ d ∈ range Pn, ∑ a_1 ∈ range 2, ∑ b ∈ range 2, Psc a * Psc c * (Pal (Pcg i j) a a_1 * Pal (Pcg i j) c b * (PC0 (Ppa c b) c_1 * (PC0 (Ppa a a_1) d * PEt (Pcl i j) (Pti c_1 d))))
  refine Psum g fun l hl => Psum g fun k hk => ?_
  --> l : ℕ;  hl : l ∈ range Pn;  k : ℕ;  hk : k ∈ range Pn
  --> ⊢ PC a k * PC c l * Pe i j l k = ∑ a_1 ∈ range 2, ∑ b ∈ range 2, Psc a * Psc c * (… * (PC0 (Ppa c b) (Ppe (Pcg i j) l) * (PC0 (Ppa a a_1) (Ppe (Pcg i j) k) * PEt (Pcl i j) (Pti (Ppe (Pcg i j) l) (Ppe (Pcg i j) k)))))
  rw [←PEe hi hj hl hk,PE,PC,PC,f_Prot a ha _ g k hk,f_Prot c hc _ g l hl]; simp only [sum_range_succ,sum_range_zero]; ring
lemma PCs {a g i} (ha : a∈range 209) (h : g∈range 4) (hi : i∈range Pn) : PC a (Ppe g i)=chi (cls (Pla a)) g*PC a i := by unfold PC; rw [f_Psym a ha g h i hi]; /-> ⊢ Psc a * (chi (cls (Pla a)) g * PC0 a i) = chi (cls (Pla a)) g * (Psc a * PC0 a i) -/ ring
lemma Phs {a c i j g} (ha : a∈range 209) (hc : c∈range 209) (h : g∈range 4) (hi : i∈range Pn) (hj : j∈range Pn) : Phf a c (Ppe g i) (Ppe g j)=chi (cls (Pla a+Pla c)) g*Phf a c i j := by
  unfold Phf; ds; symm
  --> ⊢ ∑ x ∈ range Pn, ∑ i_1 ∈ range Pn, chi (cls (Pla a + Pla c)) g * (PC a i_1 * PC c x * Pe i j x i_1) = ∑ l ∈ range Pn, ∑ k ∈ range Pn, PC a k * PC c l * Pe (Ppe g i) (Ppe g j) l k
  refine Psum (g12 h) fun l hl => Psum (g12 h) fun k hk => ?_
  --> l : ℕ;  hl : l ∈ range Pn;  k : ℕ;  hk : k ∈ range Pn
  --> ⊢ chi (cls (Pla a + Pla c)) g * (PC a k * PC c l * Pe i j l k) = PC a (Ppe g k) * PC c (Ppe g l) * Pe (Ppe g i) (Ppe g j) (Ppe g l) (Ppe g k)
  rw [Peg hi hj hl hk (g12 h),PCs ha h hk,PCs hc h hl,f_Pchi a ha c hc g h]; /-> ⊢ chi (cls (Pla a)) g * chi (cls (Pla c)) g * (PC a k * PC c l * Pe i j l k) = chi (cls (Pla a)) g * PC a k * (chi (cls (Pla c)) g * PC c l) * Pe i j l k -/ ring
lemma Porb (f : ℕ → ℕ → ℝ) : S[i:Pn,j:Pn] f i j=S[q:Pq] Pwt q/8*S[g:4] (f (Ppe g (PqI q)) (Ppe g (PqJ q))+f (Ppe g (PqJ q)) (Ppe g (PqI q))) := by
  trans S[i:Pn,j:Pn] (S[q:Pq,g:4] ((if PhI q g=i ∧ PhJ q g=j then Pwt q else 0)+(if PhJ q g=i ∧ PhI q g=j then Pwt q else 0)):ℕ)*(f i j/8)
  --> ⊢ … = ∑ i ∈ range Pn, ∑ j ∈ range Pn, ↑(∑ q ∈ range Pq, ∑ g ∈ range 4, ((if PhI q g = i ∧ PhJ q g = j then Pwt q else 0) + if PhJ q g = i ∧ PhI q g = j then Pwt q else 0)) * (f i j / 8)
  · refine sc fun i a => sc fun j b => ?_; rw [f_Pcnt i a j b]; push_cast; /-> i : ℕ;  a : i ∈ range Pn;  j : ℕ;  b : j ∈ range Pn  ⊢ f i j = 8 * (f i j / 8) -/ ring
  --> ⊢ ∑ i ∈ range Pn, ∑ j ∈ range Pn, ↑(∑ q ∈ range Pq, ∑ g ∈ range 4, ((if PhI q g = i ∧ PhJ q g = j then Pwt q else 0) + if PhJ q g = i ∧ PhI q g = j then Pwt q else 0)) * (f i j / 8) = …
  push_cast; ds; rw [rot4]; refine sc fun q a => sc fun g b => ?_
  --> q : ℕ;  a : q ∈ range Pq;  g : ℕ;  b : g ∈ range 4
  --> ⊢ ∑ a ∈ range Pn, ∑ b ∈ range Pn, ((if PhI q g = a ∧ PhJ q g = b then ↑(Pwt q) else 0) + if PhJ q g = a ∧ PhI q g = b then ↑(Pwt q) else 0) * (f a b / 8) = ↑(Pwt q) / 8 * …
  have x := rm (Plt (g12 b) (mr (f_Pqlt q a).1)); have y := rm (Plt (g12 b) (mr (f_Pqlt q a).2))
  --> x : Ppe g (PqI q) < Pn;  y : Ppe g (PqJ q) < Pn
  simp only [add_mul,sum_add_distrib,ite_and]; change PhI q g<_ at x; change PhJ q g<_ at y; simp [x,y]; unfold PhI PhJ; /-> x : PhI q g < Pn;  y : PhJ q g < Pn  ⊢ ↑(Pwt q) * (f (Ppe g (PqI q)) (Ppe g (PqJ q)) / 8) + ↑(Pwt q) * (f (Ppe g (PqJ q)) (Ppe g (PqI q)) / 8) = … -/ ring
lemma PJi {a c b d} (ha : a∈range 51) (hc : c∈range 51) (hb : b∈range 51) (hd : d∈range 51) : HI (fun z : Space×Space => (Pf a z.1*Pf c z.1)*(Pf b z.2*Pf d z.2)*kr 0 (z.1-z.2)) (PJ a c b d) := by
  have u {a} (h : a∈range 51) : a∈range 209 := mr (by have := rm h; /-> ha : a✝ ∈ range 51;  h : a ∈ range 51;  this : a < 51  ⊢ a < 209 -/ omega)
  refine (HI.sum _ fun i hi => HI.sum _ fun j hj => (HI.sum _ fun l hl => HI.sum _ fun k hk => ((Pei hl hk hi hj).cg (fun _ => rfl) (Pe2 ..)).mul (PC a k*PC c l)).mul (PC b i*PC d j)).cg (fun x => ?_) ?_
  --> x : Space × Space
  --> ⊢ ∑ i ∈ range Pn, ∑ i_1 ∈ range Pn, PC b i * PC d i_1 * ∑ i_2 ∈ range Pn, ∑ i_3 ∈ range Pn, PC a i_3 * PC c i_2 * (Pg i_2 x.1 * Pg i_3 x.1 * (Pg i x.2 * Pg i_1 x.2) * kr 0 (x.1 - x.2)) = Pf a x.1 * Pf c x.1 * (Pf b x.2 * Pf d x.2) * kr 0 (x.1 - x.2)
  · unfold Pf; ds; rw [sum_comm]; /-> ⊢ ∑ y ∈ range Pn, ∑ x_1 ∈ range Pn, ∑ x_2 ∈ range Pn, ∑ i ∈ range Pn, PC b x_1 * PC d y * (PC a i * PC c x_2 * (Pg x_2 x.1 * Pg i x.1 * (Pg x_1 x.2 * Pg y x.2) * kr 0 (x.1 - x.2))) = ∑ x_1 ∈ range Pn, ∑ x_2 ∈ range Pn, ∑ x_3 ∈ range Pn, ∑ i ∈ range Pn, PC a i * Pg i x.1 * (PC c x_3 * Pg x_3 x.1) * (PC b x_2 * Pg x_2 x.2 * (PC d x_1 * Pg x_1 x.2)) * kr 0 (x.1 - x.2) -/ sr
  --> ⊢ ∑ i ∈ range Pn, ∑ i_1 ∈ range Pn, PC b i * PC d i_1 * ∑ i_2 ∈ range Pn, ∑ i_3 ∈ range Pn, PC a i_3 * PC c i_2 * Pe i i_1 i_2 i_3 = PJ a c b d
  change S[i:Pn,j:Pn] PC b i*PC d j*Phf a c i j=_
  --> ⊢ ∑ i ∈ range Pn, ∑ j ∈ range Pn, PC b i * PC d j * Phf a c i j = PJ a c b d
  trans (S[g:4] chi (cls (Pla a+Pla c)) g*chi (cls (Pla b+Pla d)) g)/4*S[q:Pq] PH4 a c q*PDn b d q
  --> ⊢ … = (∑ g ∈ range 4, chi (cls (Pla a + Pla c)) g * chi (cls (Pla b + Pla d)) g) / 4 * ∑ q ∈ range Pq, PH4 a c q * PDn b d q
  · rw [Porb]; ds; refine sc fun q hq => sc fun g h => ?_
    --> q : ℕ;  hq : q ∈ range Pq;  g : ℕ;  h : g ∈ range 4
    --> ⊢ ↑(Pwt q) / 8 * (PC b (Ppe g (PqI q)) * PC d (Ppe g (PqJ q)) * Phf a c (Ppe g (PqI q)) (Ppe g (PqJ q)) + PC b (Ppe g (PqJ q)) * PC d (Ppe g (PqI q)) * Phf a c (Ppe g (PqJ q)) (Ppe g (PqI q))) = … / 4 * (PH4 a c q * PDn b d q)
    have x := mr (f_Pqlt q hq).1; have y := mr (f_Pqlt q hq).2
    --> x : PqI q ∈ range Pn;  y : PqJ q ∈ range Pn
    have : Phf a c (PqJ q) (PqI q)=Phf a c (PqI q) (PqJ q) := sc fun _ _ => sc fun _ _ => by rw [Pe1]
    simp only [Phs (u ha) (u hc) h,PCs (u hb) h,PCs (u hd) h,x,y,PH4,PHe ha hc,PDn,this,f_Pchi b (u hb) d (u hd) g h]; ring
  --> ⊢ (∑ g ∈ range 4, chi (cls (Pla a + Pla c)) g * chi (cls (Pla b + Pla d)) g) / 4 * ∑ q ∈ range Pq, PH4 a c q * PDn b d q = PJ a c b d
  rw [f_chi _ (mr (f_Plab a (u ha) c (u hc))) _ (mr (f_Plab b (u hb) d (u hd))),PJ]; /-> ⊢ ↑(if cls (Pla a + Pla c) = cls (Pla b + Pla d) then 4 else 0) / 4 * … = if cls (Pla a + Pla c) = cls (Pla b + Pla d) then ∑ q ∈ range Pq, PH4 a c q * PDn b d q else 0 -/ split_ifs <;> simp
def Up (i : ℕ) := pt (Uc i)
def Ug (i : ℕ) := ga (Ua i) (Up i)
def Uv (i : ℕ) := gV (Ua i) (Up i)
lemma Upd (i j) : ‖Up i-Up j‖^2=Ud i j/1000000 := ptd _ _
lemma Upn (i j) : ‖Up i-NP j‖^2=Udn i j/1000000 := ptd _ _
lemma Uds (i j) : Ud i j=Ud j i := by unfold Ud; /-> ⊢ ∑ k ∈ range 3, (Uc i k - Uc j k) ^ 2 = ∑ k ∈ range 3, (Uc j k - Uc i k) ^ 2 -/ sr
lemma Ult {g i} (h : g∈range 12) (k : i∈range Un) : Upe g i∈range Un := mr (f_Uperm g h i k).1
lemma Uae {g i} (h : g∈range 12) (k : i∈range Un) : Ua (Upe g i)=Ua i := (f_Uperm g h i k).2.1
lemma Usum {g} (h : g∈range 12) {f k : ℕ → ℝ} (e : ∀ i∈range Un,k i=f (Upe g i)) : (range Un).sum k=(range Un).sum f := by
  have I : Set.InjOn (Upe g) (range Un) := fun i a j b e => by rw [←(f_Uperm g h i a).2.2,e,(f_Uperm g h j b).2.2]
  exact sum_nbij (Upe g) (fun i => Ult h) I (surjOn_of_injOn_of_card_le _ (fun i => Ult h) I le_rfl) e
def Ue (i j k l : ℕ) := US i j*US k l*kern 1 ((Ua i+Ua j)*(Ua k+Ua l)/(Ua i+Ua j+(Ua k+Ua l))) (‖cen (Ua i) (Ua j) (Up i) (Up j)-cen (Ua k) (Ua l) (Up k) (Up l)‖^2)
lemma Ue1 (i j k l) : Ue i j k l=Ue j i k l := by unfold Ue US cen; rw [ovs (Ua i),Uds i,add_comm (Ua i),add_comm (Ua i • _)]
lemma Ue2 (i j k l) : Ue i j k l=Ue k l i j := by unfold Ue; /-> ⊢ US i j * US k l * kern 1 ((Ua i + Ua j) * (Ua k + Ua l) / (Ua i + Ua j + (Ua k + Ua l))) (‖cen (Ua i) (Ua j) (Up i) (Up j) - cen (Ua k) (Ua l) (Up k) (Up l)‖ ^ 2) = US k l * US i j * kern 1 ((Ua k + Ua l) * (Ua i + Ua j) / (Ua k + Ua l + (Ua i + Ua j))) (‖cen (Ua k) (Ua l) (Up k) (Up l) - cen (Ua i) (Ua j) (Up i) (Up j)‖ ^ 2) -/ rw [norm_sub_rev,mul_comm (US i j),mul_comm (Ua i+_),add_comm (Ua i+_)]
lemma Ue3 (i j k l) : Ue i j k l=Ue i j l k := by rw [Ue2,Ue1,Ue2]
section
variable {i j k l g : ℕ} (hi : i∈range Un) (hj : j∈range Un) (hk : k∈range Un) (hl : l∈range Un)
include hi hj hk hl
lemma Uei : HI (fun z : Space×Space => (Ug i z.1*Ug j z.1)*(Ug k z.2*Ug l z.2)*kr 1 (z.1-z.2)) (Ue i j k l) := by
  have p := add_pos (f_Upos i hi) (f_Upos j hj); have q := add_pos (f_Upos k hk) (f_Upos l hl)
  --> p : 0 < Ua i + Ua j;  q : 0 < Ua k + Ua l
  have := geri 1 p q (cen (Ua i) (Ua j) (Up i) (Up j)) (cen (Ua k) (Ua l) (Up k) (Up l))
  --> this : HI (fun z => ga (Ua i + Ua j) (cen (Ua i) (Ua j) (Up i) (Up j)) z.1 * ga (Ua k + Ua l) (cen (Ua k) (Ua l) (Up k) (Up l)) z.2 * kr 1 (z.1 - z.2)) (gv (Ua i + Ua j + (Ua k + Ua l)) * kv 1 ((Ua i + Ua j) * (Ua k + Ua l) / (Ua i + Ua j + (Ua k + Ua l))) ((Ua i + Ua j) * (Ua k + Ua l) / (Ua i + Ua j + (Ua k + Ua l)) * ‖cen (Ua i) (Ua j) (Up i) (Up j) - cen (Ua k) (Ua l) (Up k) (Up l)‖ ^ 2))
  rw [kerne _ p q] at this
  --> this : HI … (gv (Ua i + Ua j) * gv (Ua k + Ua l) * kern 1 … (… ^ 2))
  simp only [Ug,gmul p,gmul q,Ue,US,←Upd,ove]
  exact (this.mul (ga (Ua i*Ua j/(Ua i+Ua j)) (Up j) (Up i)*ga (Ua k*Ua l/(Ua k+Ua l)) (Up l) (Up k))).cg (fun _ => by ring) (by ring)
lemma Ueg (h : g∈range 12) : Ue (Upe g i) (Upe g j) (Upe g k) (Upe g l)=Ue i j k l := by
  have p := add_pos (f_Upos i hi) (f_Upos j hj); have q := add_pos (f_Upos k hk) (f_Upos l hl)
  --> p : 0 < Ua i + Ua j;  q : 0 < Ua k + Ua l
  simp only [Ue,US,Uae h,hi,hj,hk,hl,cend p q,Upd,f_Udist g h]
lemma Uef : UEf (Uti i j) (Uti k l)=Ue i j k l := by
  have this (t u) : UEf t u=Ue (UtI t) (UtJ t) (UtI u) (UtJ u) := by simp only [Ue,dsq,cenk]; simp only [sq]; rfl
  rw [this]
  --> ⊢ Ue (UtI (Uti i j)) (UtJ (Uti i j)) (UtI (Uti k l)) (UtJ (Uti k l)) = Ue i j k l
  rcases f_Utri i hi j hj with a|a <;> rcases f_Utri k hk l hl with b|b <;> rw [a.1,a.2,b.1,b.2]
  --> a : UtI (Uti i j) = i ∧ UtJ (Uti i j) = j;  b : UtI (Uti k l) = l ∧ UtJ (Uti k l) = k
  --> ⊢ Ue i j l k = Ue i j k l
  exacts [Ue3 ..,Ue1 ..,(Ue1 ..).trans (Ue3 ..)]
lemma UEe : UE i j k l=Ue i j k l := by
  obtain ⟨g,f,a,b⟩ := f_Ucls i hi j hj
  --> g : Ucg i j < 12;  f : Ufl i j < 2;  a : Urep (Ucl i j) (Ufl i j) = Upe (Ucg i j) i
  --> b : Urep (Ucl i j) (1 - Ufl i j) = Upe (Ucg i j) j
  have g := mr g
  --> g : Ucg i j ∈ range 12
  unfold UE UEt
  --> ⊢ UEf (Uti (Urep (Ucl i j) 0) (Urep (Ucl i j) 1)) (Uti (Upe (Ucg i j) k) (Upe (Ucg i j) l)) = Ue i j k l
  interval_cases Ufl i j <;> norm_num at b <;> rw [a,b,Uef (Ult g ‹_›) (Ult g ‹_›) (Ult g hk) (Ult g hl),Ueg ‹_› ‹_› hk hl g]
  --> f : 1 < 2;  a : Urep (Ucl i j) 1 = Upe (Ucg i j) i;  b : Urep (Ucl i j) 0 = Upe (Ucg i j) j
  --> ⊢ Ue j i k l = Ue i j k l
  exact Ue1 ..
end
def Uf (a : ℕ) (x : Space) := S[i:Un] UC a i*Ug i x
def Uo (a : ℕ) := lc Un (UC a) Uv
lemma Uoe (a) : (Uo a).1=Uf a := funext fun x => (lce ..).trans (sc fun i h => by rw [Uv,gVe (f_Upos i h)]; /-> ⊢ UC a i * ga (Ua i) (Up i) x = UC a i * Ug i x -/ rfl)
lemma Usm (a) : Sm (Uf a) := Uoe a ▸ vs _
lemma USi (a b) : HI (fun x => Uf a x*Uf b x) (US2 a b) := by
  refine (HI.sum _ fun i h => (HI.sum _ fun j k => (iov (f_Upos i h) (f_Upos j k) (Up i) (Up j)).mul (UC b j)).mul (UC a i)).cg (fun x => ?_) ?_
  --> x : Space
  --> ⊢ ∑ i ∈ range Un, UC a i * ∑ i_1 ∈ range Un, UC b i_1 * (ga (Ua i) (Up i) x * ga (Ua i_1) (Up i_1) x) = Uf a x * Uf b x
  · rw [Uf,Uf,sum_mul_sum]; unfold Ug; ds; /-> ⊢ ∑ x_1 ∈ range Un, ∑ i ∈ range Un, UC a x_1 * (UC b i * (ga (Ua x_1) (Up x_1) x * ga (Ua i) (Up i) x)) = ∑ i ∈ range Un, ∑ j ∈ range Un, UC a i * ga (Ua i) (Up i) x * (UC b j * ga (Ua j) (Up j) x) -/ sr
  --> ⊢ ∑ i ∈ range Un, UC a i * ∑ i_1 ∈ range Un, UC b i_1 * ov (Ua i) (Ua i_1) (‖Up i - Up i_1‖ ^ 2) = US2 a b
  · simp only [Upd]; /-> ⊢ ∑ x ∈ range Un, UC a x * ∑ x_1 ∈ range Un, UC b x_1 * ov (Ua x) (Ua x_1) (Ud x x_1 / 1000000) = US2 a b -/ rfl
def Uhf (a c i j : ℕ) := S[l:Un,k:Un] UC a k*UC c l*Ue i j l k
lemma UHe {a c i j} (ha : a∈range 60) (hc : c∈range 60) (hi : i∈range Un) (hj : j∈range Un) : UH3 a c i j=Uhf a c i j := by
  have g := mr (f_Ucls i hi j hj).1
  --> g : Ucg i j ∈ range 12
  unfold UH3 UH2 UH1 UCt Uhf; ds; rw [rot4]; symm
  --> ⊢ ∑ l ∈ range Un, ∑ k ∈ range Un, UC a k * UC c l * Ue i j l k = ∑ c_1 ∈ range Un, ∑ d ∈ range Un, ∑ a_1 ∈ range 2, ∑ b ∈ range 2, Usc a * Usc c * (Ual (Ucg i j) a a_1 * Ual (Ucg i j) c b * (UC0 (Upa c b) c_1 * (UC0 (Upa a a_1) d * UEt (Ucl i j) (Uti c_1 d))))
  refine Usum g fun l hl => Usum g fun k hk => ?_
  --> l : ℕ;  hl : l ∈ range Un;  k : ℕ;  hk : k ∈ range Un
  --> ⊢ UC a k * UC c l * Ue i j l k = ∑ a_1 ∈ range 2, ∑ b ∈ range 2, Usc a * Usc c * (… * (UC0 (Upa c b) (Upe (Ucg i j) l) * (UC0 (Upa a a_1) (Upe (Ucg i j) k) * UEt (Ucl i j) (Uti (Upe (Ucg i j) l) (Upe (Ucg i j) k)))))
  rw [←UEe hi hj hl hk,UE,UC,UC,f_Urot a ha _ g k hk,f_Urot c hc _ g l hl]; simp only [sum_range_succ,sum_range_zero]; ring
lemma UCs {a g i} (ha : a∈range 60) (h : g∈range 4) (hi : i∈range Un) : UC a (Upe g i)=chi (cls (Ula a)) g*UC a i := by unfold UC; rw [f_Usym a ha g h i hi]; /-> ⊢ Usc a * (chi (cls (Ula a)) g * UC0 a i) = chi (cls (Ula a)) g * (Usc a * UC0 a i) -/ ring
lemma Uhs {a c i j g} (ha : a∈range 60) (hc : c∈range 60) (h : g∈range 4) (hi : i∈range Un) (hj : j∈range Un) : Uhf a c (Upe g i) (Upe g j)=chi (cls (Ula a+Ula c)) g*Uhf a c i j := by
  unfold Uhf; ds; symm
  --> ⊢ ∑ x ∈ range Un, ∑ i_1 ∈ range Un, chi (cls (Ula a + Ula c)) g * (UC a i_1 * UC c x * Ue i j x i_1) = ∑ l ∈ range Un, ∑ k ∈ range Un, UC a k * UC c l * Ue (Upe g i) (Upe g j) l k
  refine Usum (g12 h) fun l hl => Usum (g12 h) fun k hk => ?_
  --> l : ℕ;  hl : l ∈ range Un;  k : ℕ;  hk : k ∈ range Un
  --> ⊢ chi (cls (Ula a + Ula c)) g * (UC a k * UC c l * Ue i j l k) = UC a (Upe g k) * UC c (Upe g l) * Ue (Upe g i) (Upe g j) (Upe g l) (Upe g k)
  rw [Ueg hi hj hl hk (g12 h),UCs ha h hk,UCs hc h hl,f_Uchi a ha c hc g h]; /-> ⊢ chi (cls (Ula a)) g * chi (cls (Ula c)) g * (UC a k * UC c l * Ue i j l k) = chi (cls (Ula a)) g * UC a k * (chi (cls (Ula c)) g * UC c l) * Ue i j l k -/ ring
lemma Uorb (f : ℕ → ℕ → ℝ) : S[i:Un,j:Un] f i j=S[q:Uq] Uwt q/8*S[g:4] (f (Upe g (UqI q)) (Upe g (UqJ q))+f (Upe g (UqJ q)) (Upe g (UqI q))) := by
  trans S[i:Un,j:Un] (S[q:Uq,g:4] ((if UhI q g=i ∧ UhJ q g=j then Uwt q else 0)+(if UhJ q g=i ∧ UhI q g=j then Uwt q else 0)):ℕ)*(f i j/8)
  --> ⊢ … = ∑ i ∈ range Un, ∑ j ∈ range Un, ↑(∑ q ∈ range Uq, ∑ g ∈ range 4, ((if UhI q g = i ∧ UhJ q g = j then Uwt q else 0) + if UhJ q g = i ∧ UhI q g = j then Uwt q else 0)) * (f i j / 8)
  · refine sc fun i a => sc fun j b => ?_; rw [f_Ucnt i a j b]; push_cast; /-> i : ℕ;  a : i ∈ range Un;  j : ℕ;  b : j ∈ range Un  ⊢ f i j = 8 * (f i j / 8) -/ ring
  --> ⊢ ∑ i ∈ range Un, ∑ j ∈ range Un, ↑(∑ q ∈ range Uq, ∑ g ∈ range 4, ((if UhI q g = i ∧ UhJ q g = j then Uwt q else 0) + if UhJ q g = i ∧ UhI q g = j then Uwt q else 0)) * (f i j / 8) = …
  push_cast; ds; rw [rot4]; refine sc fun q a => sc fun g b => ?_
  --> q : ℕ;  a : q ∈ range Uq;  g : ℕ;  b : g ∈ range 4
  --> ⊢ ∑ a ∈ range Un, ∑ b ∈ range Un, ((if UhI q g = a ∧ UhJ q g = b then ↑(Uwt q) else 0) + if UhJ q g = a ∧ UhI q g = b then ↑(Uwt q) else 0) * (f a b / 8) = ↑(Uwt q) / 8 * …
  have x := rm (Ult (g12 b) (mr (f_Uqlt q a).1)); have y := rm (Ult (g12 b) (mr (f_Uqlt q a).2))
  --> x : Upe g (UqI q) < Un;  y : Upe g (UqJ q) < Un
  simp only [add_mul,sum_add_distrib,ite_and]; change UhI q g<_ at x; change UhJ q g<_ at y; simp [x,y]; unfold UhI UhJ; /-> x : UhI q g < Un;  y : UhJ q g < Un  ⊢ ↑(Uwt q) * (f (Upe g (UqI q)) (Upe g (UqJ q)) / 8) + ↑(Uwt q) * (f (Upe g (UqJ q)) (Upe g (UqI q)) / 8) = … -/ ring
lemma UJi {a c b d} (ha : a∈range 60) (hc : c∈range 60) (hb : b∈range 60) (hd : d∈range 60) : HI (fun z : Space×Space => (Uf a z.1*Uf c z.1)*(Uf b z.2*Uf d z.2)*kr 1 (z.1-z.2)) (UJ a c b d) := by
  have u {a} (h : a∈range 60) : a∈range 60 := mr (by have := rm h; /-> ha : a✝ ∈ range 60;  h : a ∈ range 60;  this : a < 60  ⊢ a < 60 -/ omega)
  refine (HI.sum _ fun i hi => HI.sum _ fun j hj => (HI.sum _ fun l hl => HI.sum _ fun k hk => ((Uei hl hk hi hj).cg (fun _ => rfl) (Ue2 ..)).mul (UC a k*UC c l)).mul (UC b i*UC d j)).cg (fun x => ?_) ?_
  --> x : Space × Space
  --> ⊢ ∑ i ∈ range Un, ∑ i_1 ∈ range Un, UC b i * UC d i_1 * ∑ i_2 ∈ range Un, ∑ i_3 ∈ range Un, UC a i_3 * UC c i_2 * (Ug i_2 x.1 * Ug i_3 x.1 * (Ug i x.2 * Ug i_1 x.2) * kr 1 (x.1 - x.2)) = Uf a x.1 * Uf c x.1 * (Uf b x.2 * Uf d x.2) * kr 1 (x.1 - x.2)
  · unfold Uf; ds; rw [sum_comm]; /-> ⊢ ∑ y ∈ range Un, ∑ x_1 ∈ range Un, ∑ x_2 ∈ range Un, ∑ i ∈ range Un, UC b x_1 * UC d y * (UC a i * UC c x_2 * (Ug x_2 x.1 * Ug i x.1 * (Ug x_1 x.2 * Ug y x.2) * kr 1 (x.1 - x.2))) = ∑ x_1 ∈ range Un, ∑ x_2 ∈ range Un, ∑ x_3 ∈ range Un, ∑ i ∈ range Un, UC a i * Ug i x.1 * (UC c x_3 * Ug x_3 x.1) * (UC b x_2 * Ug x_2 x.2 * (UC d x_1 * Ug x_1 x.2)) * kr 1 (x.1 - x.2) -/ sr
  --> ⊢ ∑ i ∈ range Un, ∑ i_1 ∈ range Un, UC b i * UC d i_1 * ∑ i_2 ∈ range Un, ∑ i_3 ∈ range Un, UC a i_3 * UC c i_2 * Ue i i_1 i_2 i_3 = UJ a c b d
  change S[i:Un,j:Un] UC b i*UC d j*Uhf a c i j=_
  --> ⊢ ∑ i ∈ range Un, ∑ j ∈ range Un, UC b i * UC d j * Uhf a c i j = UJ a c b d
  trans (S[g:4] chi (cls (Ula a+Ula c)) g*chi (cls (Ula b+Ula d)) g)/4*S[q:Uq] UH4 a c q*UDn b d q
  --> ⊢ … = (∑ g ∈ range 4, chi (cls (Ula a + Ula c)) g * chi (cls (Ula b + Ula d)) g) / 4 * ∑ q ∈ range Uq, UH4 a c q * UDn b d q
  · rw [Uorb]; ds; refine sc fun q hq => sc fun g h => ?_
    --> q : ℕ;  hq : q ∈ range Uq;  g : ℕ;  h : g ∈ range 4
    --> ⊢ ↑(Uwt q) / 8 * (UC b (Upe g (UqI q)) * UC d (Upe g (UqJ q)) * Uhf a c (Upe g (UqI q)) (Upe g (UqJ q)) + UC b (Upe g (UqJ q)) * UC d (Upe g (UqI q)) * Uhf a c (Upe g (UqJ q)) (Upe g (UqI q))) = … / 4 * (UH4 a c q * UDn b d q)
    have x := mr (f_Uqlt q hq).1; have y := mr (f_Uqlt q hq).2
    --> x : UqI q ∈ range Un;  y : UqJ q ∈ range Un
    have : Uhf a c (UqJ q) (UqI q)=Uhf a c (UqI q) (UqJ q) := sc fun _ _ => sc fun _ _ => by rw [Ue1]
    simp only [Uhs (u ha) (u hc) h,UCs (u hb) h,UCs (u hd) h,x,y,UH4,UHe ha hc,UDn,this,f_Uchi b (u hb) d (u hd) g h]; ring
  --> ⊢ (∑ g ∈ range 4, chi (cls (Ula a + Ula c)) g * chi (cls (Ula b + Ula d)) g) / 4 * ∑ q ∈ range Uq, UH4 a c q * UDn b d q = UJ a c b d
  rw [f_chi _ (mr (f_Ulab a (u ha) c (u hc))) _ (mr (f_Ulab b (u hb) d (u hd))),UJ]; /-> ⊢ ↑(if cls (Ula a + Ula c) = cls (Ula b + Ula d) then 4 else 0) / 4 * … = if cls (Ula a + Ula c) = cls (Ula b + Ula d) then ∑ q ∈ range Uq, UH4 a c q * UDn b d q else 0 -/ split_ifs <;> simp
end

end
section


open MeasureTheory Real Finset Filter Topology Numerics
noncomputable section
variable [FF]
lemma uub {r : ℝ} (h : 0<r) : 1/r≤ uu r+0.0000001/r^2 ∧ uu r≤1.002/r+0.001+0.0003/r^2 := by
  obtain ⟨a,b,c,d⟩ := f_u1
  --> a : ub 0 = 0;  b : 1 / rg 120000 ≤ uc 0;  c : uu (rg 120000) ≤ 1e-3;  d : uu 0 ≤ 30000000000
  have an {s t : ℝ} (p : 0≤ s) (q : s≤ t) : uu t≤ uu s := sum_le_sum fun l hl => by
    --> s t : ℝ;  p : 0 ≤ s;  q : s ≤ t;  l : ℕ;  hl : l ∈ range 33
    --> ⊢ uc l * rexp (-ub l * t ^ 2) ≤ uc l * rexp (-ub l * s ^ 2)
    obtain ⟨a,b⟩ := f_u0 l hl; simp only [neg_mul]; /-> a : 0 ≤ ub l;  b : 0 ≤ uc l  ⊢ uc l * rexp (-(ub l * t ^ 2)) ≤ uc l * rexp (-(ub l * s ^ 2)) -/ gcongr
  have lo : uc 0≤ uu r := by
    refine le_trans ?_ (single_le_sum (fun l h => mul_nonneg (f_u0 l h).2 (exp_pos _).le) (mr (by norm_num : 0<33))); /-> ⊢ uc 0 ≤ uc 0 * rexp (-ub 0 * r ^ 2) -/ simp [a]
  have rp (i) : 0<rg i := by unfold rg; /-> ⊢ 0 < 1e-7 * rexp (↑i / 4400) -/ positivity
  have p1 : 0<0.0000001/r^2 := by positivity
  have p2 : 0<1.002/r := by positivity
  have p3 : 0<0.0003/r^2 := by positivity
  have key (n) : n≤120000 → r≤ rg n → 1/r≤ uu r+0.0000001/r^2 ∧ uu r≤1.002/r+0.001+0.0003/r^2 := by
    induction n with
    | zero =>
      --> ⊢ 0 ≤ 120000 → r ≤ rg 0 → 1 / r ≤ uu r + 1e-7 / r ^ 2 ∧ uu r ≤ 1.002 / r + 1e-3 + 3e-4 / r ^ 2
      intro _ q; simp [rg] at q
      --> a✝ : 0 ≤ 120000;  q : r ≤ 1e-7
      have : 1/r≤0.0000001/r^2 := by rw [div_le_div_iff₀ h (by positivity)]; /-> ⊢ 1 * r ^ 2 ≤ 1e-7 * r -/ nlinarith
      have : 30000000000≤0.0003/r^2 := by rw [le_div_iff₀ (by positivity)]; /-> ⊢ 30000000000 * r ^ 2 ≤ 3e-4 -/ nlinarith
      constructor <;> linarith [an le_rfl h.le,(f_u0 0 (by simp)).2]
    | succ n ih =>
      --> ih : n ≤ 120000 → r ≤ rg n → 1 / r ≤ uu r + 1e-7 / r ^ 2 ∧ uu r ≤ 1.002 / r + 1e-3 + 3e-4 / r ^ 2
      --> ⊢ n + 1 ≤ 120000 → r ≤ rg (n + 1) → 1 / r ≤ uu r + 1e-7 / r ^ 2 ∧ uu r ≤ 1.002 / r + 1e-3 + 3e-4 / r ^ 2
      intro l q; rcases le_total r (rg n) with s|s
      --> l : n + 1 ≤ 120000;  q : r ≤ rg (n + 1);  s : r ≤ rg n
      · exact ih (by omega) s
      --> l : n + 1 ≤ 120000;  q : r ≤ rg (n + 1);  s : rg n ≤ r
      obtain ⟨x,y,z⟩ := f_u2 n (mr l)
      --> x : 1 / rg n ≤ uu (rg n);  y : 1 / rg (n + 1) ≤ uu (rg n) - uv (rg n) * (rg (n + 1) ^ 2 - rg n ^ 2)
      --> z : uu (rg n) ≤ 1.002 / rg (n + 1) + 1e-3 + 3e-4 / rg (n + 1) ^ 2
      constructor
      --> ⊢ 1 / r ≤ uu r + 1e-7 / r ^ 2
      · have v : 0≤ uv (rg n) := sum_nonneg fun l h => by obtain ⟨a,b⟩ := f_u0 l h; /-> l : ℕ;  h : l ∈ range 33;  a : 0 ≤ ub l;  b : 0 ≤ uc l  ⊢ 0 ≤ uc l * rexp (-ub l * rg n ^ 2) * ub l -/ positivity
        have t : uu (rg n)-uv (rg n)*(r^2-rg n^2)≤ uu r := by
          unfold uu uv; rw [sum_mul,←sum_sub_distrib]; refine sum_le_sum fun l h => ?_
          --> l : ℕ;  h : l ∈ range 33
          --> ⊢ uc l * rexp (-ub l * rg n ^ 2) - uc l * rexp (-ub l * rg n ^ 2) * ub l * (r ^ 2 - rg n ^ 2) ≤ uc l * rexp (-ub l * r ^ 2)
          rw [show -ub l*r^2= -ub l*rg n^2+ -ub l*(r^2-rg n^2) by ring,exp_add]
          --> ⊢ … ≤ uc l * (rexp (-ub l * rg n ^ 2) * rexp (-ub l * (r ^ 2 - rg n ^ 2)))
          linarith [mul_le_mul_of_nonneg_left (add_one_le_exp (-ub l*(r^2-rg n^2))) (mul_nonneg (f_u0 l h).2 (exp_pos (-ub l*rg n^2)).le)]
        have := ((convexOn_zpow (𝕜:=ℝ) (-1)).add ((convexOn_zpow 2).smul v)).le_max_of_mem_Icc (rp n) (rp (n+1)) ⟨s,q⟩
        --> this : ((fun x => x ^ (-1)) + fun x => uv (rg n) • x ^ 2) r ≤ max (((fun x => x ^ (-1)) + fun x => uv (rg n) • x ^ 2) (rg n)) (((fun x => x ^ (-1)) + fun x => uv (rg n) • x ^ 2) (rg (n + 1)))
        simp [zpow_ofNat] at this x y ⊢; /-> this : r⁻¹ + uv (rg n) * r ^ 2 ≤ (rg n)⁻¹ + uv (rg n) * rg n ^ 2 ∨ r⁻¹ + uv (rg n) * r ^ 2 ≤ (rg (n + 1))⁻¹ + uv (rg n) * rg (n + 1) ^ 2;  x : (rg n)⁻¹ ≤ uu (rg n);  y : (rg (n + 1))⁻¹ ≤ uu (rg n) - uv (rg n) * (rg (n + 1) ^ 2 - rg n ^ 2)  ⊢ r⁻¹ ≤ uu r + 1e-7 / r ^ 2 -/ rcases this with e|e <;> linarith
      --> ⊢ uu r ≤ 1.002 / r + 1e-3 + 3e-4 / r ^ 2
      · refine ((an (rp n).le s).trans z).trans ?_; /-> ⊢ 1.002 / rg (n + 1) + 1e-3 + 3e-4 / rg (n + 1) ^ 2 ≤ 1.002 / r + 1e-3 + 3e-4 / r ^ 2 -/ gcongr
  rcases le_total r (rg 120000) with s|s
  --> s : r ≤ rg 120000
  · exact key _ le_rfl s
  --> s : rg 120000 ≤ r
  constructor <;> linarith [an (rp _).le s,one_div_le_one_div_of_le (rp _) s]
lemma U2 (C) {f : Fn} (h : MemLp f 2) : MemLp (fun x => UU C x*f x) 2 := by
  refine h.of_le_mul (c:=S[l:33] uc l) ((Continuous.aestronglyMeasurable (by unfold UU ga; fun_prop)).mul h.1) (.of_forall fun x => ?_)
  --> x : Space  ⊢ ‖UU C x * f x‖ ≤ (∑ l ∈ range 33, uc l) * ‖f x‖
  rw [norm_mul]; gcongr; refine norm_sum_le_of_le _ fun l h => ?_
  --> l : ℕ;  h : l ∈ range 33  ⊢ ‖uc l * ga (ub l) C x‖ ≤ uc l
  obtain ⟨a,b⟩ := f_u0 l h
  --> a : 0 ≤ ub l;  b : 0 ≤ uc l
  rw [norm_of_nonneg (mul_nonneg b (gpos ..).le)]; refine mul_le_of_le_one_right b ?_; simp [ga]; /-> ⊢ 0 ≤ ub l * ‖x - C‖ ^ 2 -/ positivity
def UL (c) := mkL (fun f x => UU (NP c) x*f.1 x) (fun f => U2 _ (vs f).b.l2) (fun _ _ _ => mul_add ..) fun _ _ _ => mul_left_comm ..
def bf (A B : VV →ₗ[ℝ] HH) : VV →ₗ[ℝ] VV →ₗ[ℝ] ℝ := (innerₗ HH).compl₁₂ A B
def KK (c) := (kap/2) • ∑ k,bf (DL k) (DL k)+(-6:ℝ) • bf JL (UL c)+(0.381:ℝ) • bf JL JL
lemma jU (c f g) : ⟪JL f,UL c g⟫=ip f.1 fun x => UU (NP c) x*g.1 x := tli (vs f).b.l2 (U2 _ (vs g).b.l2)
lemma KKe (c f g) : KK c f g=kap/2*kin f.1 g.1-6*⟪JL f,UL c g⟫+0.381*⟪JL f,JL g⟫ := by
  have this (k) : ⟪DL k f,DL k g⟫=_ := tli ((vs f).g k).l2 ((vs g).g k).l2
  --> this : ∀ (k : Fin 3), ⟪(DL k) f,(DL k) g⟫ = ip ((fun x => pd k ↑x) f) ((fun x => pd k ↑x) g)
  simp [KK,bf,this,kin,sub_eq_add_neg]
lemma KKs (c f g) : KK c f g=KK c g f := by rw [KKe,KKe,jU,jU,kinc,icm]; congr 3; /-> ⊢ (ip ↑f fun x => UU (NP c) x * ↑g x) = ip ↑g fun x => UU (NP c) x * ↑f x -/ exact icg fun _ => by ring
lemma shs {f} (h : Sm f) (A : Space) : Sm (fun x => f (x+A)) ∧ kin (fun x => f (x+A)) (fun x => f (x+A))=kin f f := by
  have this (k) : pd k (fun x => f (x+A))=fun x => pd k f (x+A) := by ext; /-> ⊢ pd k (fun x => f (x + A)) x✝ = pd k f (x✝ + A) -/ simp [pd,fderiv_comp_add_right]
  refine ⟨⟨h.d.comp (by fun_prop),h.b.tr A,fun k => this k ▸ (h.g k).tr A⟩,sc fun k _ => ?_⟩
  --> k : Fin 3;  x✝ : k ∈ univ
  --> ⊢ ip (pd k fun x => f (x + A)) (pd k fun x => f (x + A)) = ip (pd k f) (pd k f)
  rw [this]; /-> ⊢ (ip (fun x => pd k f (x + A)) fun x => pd k f (x + A)) = ip (pd k f) (pd k f) -/ exact integral_add_right_eq_self (fun x => pd k f x*pd k f x) A
lemma KKb (c) (f : VV) : KK c f f≤ kin f.1 f.1/2-6*(∫ x,f.1 x*f.1 x/‖x-NP c‖)+0.381*⟪JL f,JL f⟫ ∧
    (14*0.872*(∫ x,f.1 (x+NP c)*f.1 (x+NP c)/‖x‖)≤ kin (fun x => f.1 (x+NP c)) (fun x => f.1 (x+NP c))+0.872^2*ip (fun x => f.1 (x+NP c)) (fun x => f.1 (x+NP c)) → 0≤KK c f f) := by
  obtain ⟨s,e⟩ := shs (vs f) (NP c)
  --> s : Sm fun x => ↑f (x + NP c);  e : (kin (fun x => ↑f (x + NP c)) fun x => ↑f (x + NP c)) = kin ↑f ↑f
  have m := measurePreserving_add_right volume (NP c); have b := (vs f).b
  --> m : MeasurePreserving (fun x => x + NP c) volume volume;  b : BI ↑f
  have i0 := (hip b.l2 b.l2).mp m
  --> i0 : HI (fun x => ↑f (x + NP c) * ↑f (x + NP c)) (ip ↑f ↑f)
  have i1 := ((b.mul b).coul (NP c)).hi.mp m
  --> i1 : HI (fun x => ↑f (x + NP c) * ↑f (x + NP c) / ‖x + NP c - NP c‖) (∫ (x : Space), ↑f x * ↑f x / ‖x - NP c‖)
  have i2 := ((s.b.mul s.b).sing le_rfl).hi
  --> i2 : HI (fun x => ↑f (x + NP c) * ↑f (x + NP c) / ‖x‖ ^ 2) (∫ (x : Space), ↑f (x + NP c) * ↑f (x + NP c) / ‖x‖ ^ 2)
  have iu := (hip b.l2 (U2 (NP c) b.l2)).mp m
  --> iu : HI (fun x => ↑f (x + NP c) * (UU (NP c) (x + NP c) * ↑f (x + NP c))) (ip ↑f fun x => UU (NP c) x * ↑f x)
  have this (x) : UU (NP c) (x+NP c)=uu ‖x‖ := by simp [UU,uu,ga]
  simp only [this,add_sub_cancel_right] at iu i1
  --> iu : HI (fun x => ↑f (x + NP c) * (uu ‖x‖ * ↑f (x + NP c))) (ip ↑f fun x => UU (NP c) x * ↑f x)
  --> i1 : HI (fun x => ↑f (x + NP c) * ↑f (x + NP c) / ‖x‖) (∫ (x : Space), ↑f x * ↑f x / ‖x - NP c‖)
  have H := hardy s
  --> H : ∫ (x : Space), ↑f (x + NP c) * ↑f (x + NP c) / ‖x‖ ^ 2 ≤ 4 * kin (fun x => ↑f (x + NP c)) fun x => ↑f (x + NP c)
  have A := i1.lea (iu.add (i2.mul 0.0000001)) (ae0.mono fun x h => by linear_combination mul_le_mul_of_nonneg_left (uub (norm_pos_iff.2 h)).1 (sq_nonneg (f.1 (x+NP c))))
  --> A : ∫ (x : Space), ↑f x * ↑f x / ‖x - NP c‖ ≤ (ip ↑f fun x => UU (NP c) x * ↑f x) + 1e-7 * ∫ (x : Space), ↑f (x + NP c) * ↑f (x + NP c) / ‖x‖ ^ 2
  have B := iu.lea (((i1.mul 1.002).add (i0.mul 0.001)).add (i2.mul 0.0003)) (ae0.mono fun x h => by linear_combination mul_le_mul_of_nonneg_left (uub (norm_pos_iff.2 h)).2 (sq_nonneg (f.1 (x+NP c))))
  --> B : (ip ↑f fun x => UU (NP c) x * ↑f x) ≤ (1.002 * ∫ (x : Space), ↑f x * ↑f x / ‖x - NP c‖) + 1e-3 * ip ↑f ↑f + 3e-4 * ∫ (x : Space), ↑f (x + NP c) * ↑f (x + NP c) / ‖x‖ ^ 2
  have p : 0≤ ip f.1 f.1 := integral_nonneg fun _ => mul_self_nonneg _
  have q : 0≤ kin f.1 f.1 := sum_nonneg fun _ _ => integral_nonneg fun _ => mul_self_nonneg _
  rw [e] at H ⊢; rw [ip,i0.2,i1.2,KKe,jj,jU,kap]; /-> H : ∫ (x : Space), ↑f (x + NP c) * ↑f (x + NP c) / ‖x‖ ^ 2 ≤ 4 * kin ↑f ↑f  ⊢ (0.9999952 / 2 * kin ↑f ↑f - 6 * ip ↑f fun x => UU (NP c) x * ↑f x) + 0.381 * ip ↑f ↑f ≤ … + 0.381 * ip ↑f ↑f ∧ (14 * 0.872 * ∫ (x : Space), ↑f x * ↑f x / ‖x - NP c‖ ≤ kin ↑f ↑f + 0.872 ^ 2 * ip ↑f ↑f → 0 ≤ (0.9999952 / 2 * kin ↑f ↑f - 6 * ip ↑f fun x => UU (NP c) x * ↑f x) + 0.381 * ip ↑f ↑f) -/ exact ⟨by linarith,fun _ => by linarith⟩
def kw (c : ℕ) (a : ℝ) (A : Space) : HH := kap • tl (tg a A)-(6:ℝ) • UL c (gV a A)+(0.381:ℝ) • JL (gV a A)
macro "inr" : tactic => `(tactic| simp only [inner_add_right,inner_sub_right,real_inner_smul_right,inner_sum])
lemma kwe {a b} (h : 0<a) (k : 0<b) (c A B) : ⟪JL (gV a A),kw c b B⟫=kap*tk b a (‖B-A‖^2)-6*u3 a b (‖A-B‖^2) (‖A-NP c‖^2) (‖B-NP c‖^2)+0.381*ov a b (‖A-B‖^2) := by
  unfold kw; inr; rw [jj,jU,show ⟪JL (gV a A),tl (tg b B)⟫=_ from tli (vs _).b.l2 (tg2 k B)]; beta_reduce; /-> ⊢ (kap * ip (↑(gV a A)) (tg b B) - 6 * ip ↑(gV a A) fun x => UU (NP c) x * ↑(gV b B) x) + 0.381 * ip ↑(gV a A) ↑(gV b B) = … -/ rw [gVe h,gVe k,iu3 h k,ipc,itk k h,ip,(iov h k A B).2]
def kx (c j) := kw c (Xa j) (Xp j)
def bx (j : ℕ) : HH := (1/6:ℝ) • (S[c:6] kx c j)+(0.039:ℝ) • JL (Xv j)
def BB := (1/6:ℝ) • (S[c:6] KK c)+(0.039:ℝ) • bf JL JL
lemma BBe (f g) : BB f g=1/6*(S[c:6] KK c f g)+0.039*⟪JL f,JL g⟫ := by simp [BB,bf]
lemma BBs (f g) : BB f g=BB g f := by simp only [BBe,KKs _ f,icm (JL f)]
lemma kxe (c f) {j} (h : j∈range Xn) : KK c f (Xv j)=⟪JL f,kx c j⟫ := by
  have p := f_Xpos j h
  --> p : 0 < Xa j
  unfold kx kw Xv; inr; rw [KKe,gVe p,gkin p _ (vs f),show ⟪JL f,tl (tg _ _)⟫=_ from tli (vs _).b.l2 (tg2 p (Xp j))]; /-> ⊢ kap / 2 * (2 * ip (↑f) (tg (Xa j) (Xp j))) - 6 * ⟪JL f,(UL c) (gV (Xa j) (Xp j))⟫ + 0.381 * ⟪JL f,JL (gV (Xa j) (Xp j))⟫ = kap * ip ((fun x => ↑x) f) (tg (Xa j) (Xp j)) - 6 * ⟪JL f,(UL c) (gV (Xa j) (Xp j))⟫ + 0.381 * ⟪JL f,JL (gV (Xa j) (Xp j))⟫ -/ ring
lemma bxe (f) {j} (h : j∈range Xn) : BB f (Xv j)=⟪JL f,bx j⟫ := by simp only [BBe,kxe _ _ h,bx]; /-> ⊢ 1 / 6 * ∑ x ∈ range 6, ⟪JL f,kx x j⟫ + 39e-3 * ⟪JL f,JL (Xv j)⟫ = ⟪JL f,(1 / 6) • ∑ c ∈ range 6, kx c j + 39e-3 • JL (Xv j)⟫ -/ inr
section
variable {i j c e : ℕ} (hi : i∈range Xn) (hj : j∈range Xn)
include hi hj
lemma Xsy (hc : c∈range 6) (he : e∈range 6) : XU i j c=XUf i j c ∧ XT i j c=XTf i j c ∧ XV i j c e=XVf i j c e := by
  obtain ⟨g,f,a,b⟩ := f_Xcls i hi j hj
  --> g : Xcg i j < 12;  f : Xfl i j < 2;  a : Xrep (Xcl i j) (Xfl i j) = Xpe (Xcg i j) i
  --> b : Xrep (Xcl i j) (1 - Xfl i j) = Xpe (Xcg i j) j
  have g := mr g
  --> g : Xcg i j ∈ range 12
  have n1 := (f_np _ g c hc).2; have n2 := (f_np _ g e he).2
  --> n1 : (∀ e ∈ range 6, Nd (npe (Xcg i j) c) (npe (Xcg i j) e) = Nd c e) ∧ ∀ i_1 ∈ range Xn, Xdn (Xpe (Xcg i j) i_1) (npe (Xcg i j) c) = Xdn i_1 c
  --> n2 : (∀ e_1 ∈ range 6, Nd (npe (Xcg i j) e) (npe (Xcg i j) e_1) = Nd e e_1) ∧ ∀ i_1 ∈ range Xn, Xdn (Xpe (Xcg i j) i_1) (npe (Xcg i j) e) = Xdn i_1 e
  refine ⟨?_,?_,?_⟩
  --> ⊢ XU i j c = XUf i j c
  iterate 2 simp only [XU,XUt,XUf,XT,XTt,XTf,a,b,Xae g,f_Xdist _ g,hi,hj,n1.2]
  --> ⊢ XV i j c e = XVf i j c e
  have s1 (c e) : XVf j i c e=XVf i j c e := by unfold XVf; rw [Xds j]; /-> ⊢ u4 (Xa j + Xa i) (Xa j * Xa i * (Xd i j / 1000000)) (Xa j * (Xdn j c / 1000000) + Xa i * (Xdn i c / 1000000)) (Xa j * (Xdn j e / 1000000) + Xa i * (Xdn i e / 1000000)) (Nd c e / 1000000) = u4 (Xa i + Xa j) (Xa i * Xa j * (Xd i j / 1000000)) (Xa i * (Xdn i c / 1000000) + Xa j * (Xdn j c / 1000000)) (Xa i * (Xdn i e / 1000000) + Xa j * (Xdn j e / 1000000)) (Nd c e / 1000000) -/ congr 1 <;> ring
  have s2 : XVf i j e c=XVf i j c e := by
    simp only [XVf,←Xpd,←Xpn,←NPd,←iu4 (f_Xpos i hi) (f_Xpos j hj)]; /-> ⊢ (ip (fun x => UU (NP e) x * ga (Xa i) (Xp i) x) fun x => UU (NP c) x * ga (Xa j) (Xp j) x) = ip (fun x => UU (NP c) x * ga (Xa i) (Xp i) x) fun x => UU (NP e) x * ga (Xa j) (Xp j) x -/ exact icg fun _ => by ring
  unfold XV XVs XVt; rw [XVf,XVf]
  interval_cases Xfl i j <;> norm_num at b <;> simp only [a,b,Xae g,f_Xdist _ g,hi,hj,n1.2,n2.2,n1.1 e he,n2.1 c hc] <;> split_ifs
  --> f : 0 < 2;  a : Xrep (Xcl i j) 0 = Xpe (Xcg i j) i;  b : Xrep (Xcl i j) 1 = Xpe (Xcg i j) j
  --> h✝ : npe (Xcg i j) e ≤ npe (Xcg i j) c
  --> ⊢ u4 (Xa i + Xa j) (Xa i * Xa j * (Xd i j / 1000000)) (Xa i * (Xdn i c / 1000000) + Xa j * (Xdn j c / 1000000)) (Xa i * (Xdn i e / 1000000) + Xa j * (Xdn j e / 1000000)) (Nd c e / 1000000) = XVf i j c e
  exacts [rfl,s2,by omega,s1 c e,(s1 e c).trans s2,by omega]
lemma XKe (hc : c∈range 6) : ⟪JL (Xv i),kx c j⟫=XK c i j := by
  rw [Xv,kx,kwe (f_Xpos i hi) (f_Xpos j hj),XK,(Xsy hi hj hc hc).1]; simp only [Xpd,Xpn]; /-> ⊢ kap * tk (Xa j) (Xa i) (Xd j i / 1000000) - 6 * u3 (Xa i) (Xa j) (Xd i j / 1000000) (Xdn i c / 1000000) (Xdn j c / 1000000) + 0.381 * ov (Xa i) (Xa j) (Xd i j / 1000000) = kap * Xtk j i - 6 * XUf i j c + 0.381 * XS i j -/ rfl
lemma XGe (hc : c∈range 6) (he : e∈range 6) : ⟪kx c i,kx e j⟫=XG c e i j := by
  have p := f_Xpos i hi; have q := f_Xpos j hj
  --> p : 0 < Xa i;  q : 0 < Xa j
  rw [XG,←XKe hi hj he,(Xsy hi hj hc he).2.2,(Xsy hi hj he he).2.1,(Xsy hj hi hc he).2.1,(Xsy hj hi hc he).1]
  --> ⊢ ⟪kx c i,kx e j⟫ = kap * (kap * Xtt i j - 6 * XTf i j e + 0.381 * Xtk i j) - 6 * (kap * XTf j i c - 6 * XVf i j c e + 0.381 * XUf j i c) + 0.381 * ⟪JL (Xv i),kx e j⟫
  simp only [Xtt,Xtk,XTf,XUf,XVf,←Xpd,←Xpn,←NPd,←iu4 p q,←it3 p q,←it3 q p,←iu3 q p,←itk p q,←itt p q]
  have a := (gBI p (Xp i)).l2; have b := (gBI q (Xp j)).l2
  --> a : MemLp (ga (Xa i) (Xp i)) 2 volume;  b : MemLp (ga (Xa j) (Xp j)) 2 volume  ⊢ (long)
  simp only [Xv,kx,kw,UL,JL,mkL,LinearMap.coe_mk,AddHom.coe_mk,gVe p,gVe q,inner_add_left,inner_sub_left,real_inner_smul_left]; inr
  simp only [tli,a,b,U2 _ a,U2 _ b,tg2 p,tg2 q,ipc (tg (Xa j) _),ipc (ga (Xa j) _)]
lemma XRe (he : e∈range 6) : ⟪kx e j,bx i⟫=XR e i j := by
  unfold bx XR; inr; /-> ⊢ 1 / 6 * ∑ i_1 ∈ range 6, ⟪kx e j,kx i_1 i⟫ + 39e-3 * ⟪kx e j,JL (Xv i)⟫ = 1 / 6 * ∑ c ∈ range 6, XG c e i j + 39e-3 * XK e i j -/ simp +contextual only [icm (kx e j),XGe hi hj _ he,XKe hi hj he]
lemma XBe : ⟪JL (Xv i),bx j⟫=XB i j := by unfold bx XB; inr; /-> ⊢ 1 / 6 * ∑ i_1 ∈ range 6, ⟪JL (Xv i),kx i_1 j⟫ + 39e-3 * ⟪JL (Xv i),JL (Xv j)⟫ = 1 / 6 * ∑ c ∈ range 6, XK c i j + 39e-3 * XS i j -/ rw [sc fun c => XKe hi hj,jj,Xv,Xv,gVe (f_Xpos i hi),gVe (f_Xpos j hj),ip,(iov (f_Xpos i hi) (f_Xpos j hj) _ _).2,Xpd,XS]
lemma XMe : ⟪bx i,bx j⟫=XM i j := by
  rw [bx.eq_1 j,XM]; inr; simp only [icm (bx i)]; /-> ⊢ 1 / 6 * ∑ x ∈ range 6, ⟪kx x j,bx i⟫ + 39e-3 * ⟪JL (Xv j),bx i⟫ = 1 / 6 * ∑ c ∈ range 6, XR c i j + 39e-3 * XB j i -/ rw [sc fun c => XRe hi hj,XBe hj hi]
end
def kt (t : ℕ) := lc Xn (hx (t/91) (t%91)) (kx (t/91))
lemma lcc {n m} {u v : ℕ → HH} {M : ℕ → ℕ → ℝ} (h : ∀ i∈range n,∀ j∈range m,⟪u i,v j⟫=M i j) (a b) : ⟪lc n a u,lc m b v⟫=S[i:n] a i*S[j:m] b j*M i j := by
  rw [lcl]; refine sc fun i p => ?_; rw [lcr]; congr 1; /-> i : ℕ;  p : i ∈ range n  ⊢ ∑ i_1 ∈ range m, b i_1 * ⟪u i,v i_1⟫ = ∑ j ∈ range m, b j * M i j -/ exact sc fun j q => by rw [h i p j q]
lemma Klc (c f a) : KK c f (lc Xn a Xv)=⟪JL f,lc Xn a (kx c)⟫ := by rw [lcr,lc,map_sum]; /-> ⊢ ∑ x ∈ range Xn, ((KK c) f) (a x • Xv x) = ∑ i ∈ range Xn, a i * ⟪JL f,kx c i⟫ -/ exact sc fun i h => by rw [map_smul,kxe _ _ h]; /-> i : ℕ;  h : i ∈ range Xn  ⊢ a i • ⟪JL f,kx c i⟫ = a i * ⟪JL f,kx c i⟫ -/ rfl
lemma Blc (f a) : BB f (lc Xn a Xv)=⟪JL f,lc Xn a bx⟫ := by rw [lcr,lc,map_sum]; /-> ⊢ ∑ x ∈ range Xn, (BB f) (a x • Xv x) = ∑ i ∈ range Xn, a i * ⟪JL f,bx i⟫ -/ exact sc fun i h => by rw [map_smul,bxe _ h]; /-> i : ℕ;  h : i ∈ range Xn  ⊢ a i • ⟪JL f,bx i⟫ = a i * ⟪JL f,bx i⟫ -/ rfl
lemma Jlc (n a v) : JL (lc n a v)=lc n a fun i => JL (v i) := by simp [lc]
lemma Klo {c} (h : c∈range 6) (f) : 0≤KK c f f+S[t:91] ⟪JL f,lc Xn (hx c t) (kx c)⟫^2 := by
  have := step (KK c) (KKs c) 91 (fun u => by
    --> u : Fin (91 + 1) → ↥VV  ⊢ ∃ c_1, c_1 ≠ 0 ∧ 0 ≤ ((KK c) (∑ i, c_1 i • u i)) (∑ i, c_1 i • u i)
    obtain ⟨a,n,p⟩ := hyd _ fun i => (shs (vs (u i)) (NP c)).1
    --> a : Fin 92 → ℝ;  n : a ≠ 0
    --> p : ∀ (f : Fn), (∀ (x : Space), f x = ∑ i, a i * ↑(u i) (x + NP c)) → 14 * 0.872 * ∫ (x : Space), f x * f x / ‖x‖ ≤ kin f f + 0.872 ^ 2 * ip f f
    exact ⟨a,n,(KKb c _).2 (p _ fun x => by simp)⟩) (fun t => lc Xn (hx c t) Xv) (fun _ => 1) (by simp) (fun a => by
    --> a : ℕ → ℝ
    --> ⊢ QF 91 (fun i j => ((KK c) (lc Xn (hx c i) Xv)) (lc Xn (hx c j) Xv)) a + ∑ i ∈ range 91, 1 * a i ^ 2 ≤ 0
    have := (f_x1 c h).q a
    --> this : 0 ≤ QF 91 (fun t u => -XKX c t u - dl t u) a
    simp only [←neg_one_mul (XKX ..),qsub,qmul,qdl] at this
    --> this : 0 ≤ -1 * QF 91 (XKX c) a - ∑ i ∈ range 91, a i ^ 2
    simp only [Klc,Jlc,lcc fun i a j b => XKe a b h,one_mul]
    --> ⊢ QF 91 (fun i j => ∑ i_1 ∈ range Xn, hx c i i_1 * ∑ j_1 ∈ range Xn, hx c j j_1 * XK c i_1 j_1) a + ∑ x ∈ range 91, a x ^ 2 ≤ 0
    change QF 91 (XKX c) a+_≤0; linarith) f
  --> this : 0 ≤ ((KK c) f) f + ∑ i ∈ range 91, ((KK c) f) (lc Xn (hx c i) Xv) ^ 2 / 1
  simpa only [Klc,div_one] using this
lemma sdm (n) (f : ℕ → ℕ → ℝ) : S[t:n*91] f (t/91) (t%91)=S[c:n,t:91] f c t := by
  induction n with
  --> ⊢ ∑ t ∈ range (0 * 91), f (t / 91) (t % 91) = ∑ c ∈ range 0, ∑ t ∈ range 91, f c t
  | zero => simp
  --> h : ∑ t ∈ range (n * 91), f (t / 91) (t % 91) = ∑ c ∈ range n, ∑ t ∈ range 91, f c t
  --> ⊢ ∑ t ∈ range ((n + 1) * 91), f (t / 91) (t % 91) = ∑ c ∈ range (n + 1), ∑ t ∈ range 91, f c t
  | succ n h => rw [Nat.succ_mul,sum_range_add,h,sum_range_succ _ n]; congr 1; /-> ⊢ ∑ x ∈ range 91, f ((n * 91 + x) / 91) ((n * 91 + x) % 91) = ∑ t ∈ range 91, f n t -/ exact sc fun i h => by have := rm h; /-> i : ℕ;  h : i ∈ range 91;  this : i < 91  ⊢ f ((n * 91 + i) / 91) ((n * 91 + i) % 91) = f n i -/ congr 1 <;> omega
lemma Bpos (f) (h : ∀ a,⟪JL f,lc Xn a bx⟫=0) : 0≤BB f f := by
  have a := sum_nonneg fun c h => Klo (c:=c) h f
  --> a : 0 ≤ ∑ i ∈ range 6, (((KK i) f) f + ∑ t ∈ range 91, ⟪JL f,lc Xn (hx i t) (kx i)⟫ ^ 2)
  rw [sum_add_distrib,←sdm] at a; change 0≤_+S[t:546] ⟪JL f,kt t⟫^2 at a
  --> a : 0 ≤ ∑ x ∈ range 6, ((KK x) f) f + ∑ t ∈ range 546, ⟪JL f,kt t⟫ ^ 2
  have b := domi 546 (fun t => ⟪JL f,kt t⟫) (fun t => kt t-lc Xn (hm t) bx) (JL f) 0.234
  --> b : 2 * 0.234 * ∑ i ∈ range 546, ⟪JL f,kt i⟫ * ⟪JL f,kt i - lc Xn (hm i) bx⟫ ≤ 0.234 ^ 2 * ⟪JL f,JL f⟫ + QF 546 (fun i j => ⟪kt i - lc Xn (hm i) bx,kt j - lc Xn (hm j) bx⟫) fun t => ⟪JL f,kt t⟫
  have c := f_x2.q fun t => ⟪JL f,kt t⟫
  --> c : 0 ≤ QF 546 (fun t u => 0.234 * dl t u - ((if t ≤ u then XGX t u else XGX u t) - MRX t u - MRX u t)) fun t => ⟪JL f,kt t⟫
  rw [qsub,qmul,qdl] at c
  --> c : 0 ≤ 0.234 * ∑ i ∈ range 546, ⟪JL f,kt i⟫ ^ 2 - QF 546 (fun t u => … - MRX u t) fun t => ⟪JL f,kt t⟫
  have l {t} (h : t∈range 546) : t/91∈range 6 := mr (by have := rm h; /-> t : ℕ;  h : t ∈ range 546;  this : t < 546  ⊢ t / 91 < 6 -/ omega)
  have m (t) {u} (h : u∈range 546) : ⟪lc Xn (hm t) bx,kt u⟫-1/2*⟪lc Xn (hm t) bx,lc Xn (hm u) bx⟫=MRX t u := by
    rw [kt,lcc fun i a j b => (icm ..).trans (XRe a b (l h)),lcc fun i a j b => XMe a b,mul_sum,←sum_sub_distrib]; unfold MRX RX; /-> ⊢ ∑ x ∈ range Xn, (hm t x * ∑ j ∈ range Xn, hx (u / 91) (u % 91) j * XR (u / 91) x j - 1 / 2 * (hm t x * ∑ j ∈ range Xn, hm u j * XM x j)) = ∑ i ∈ range Xn, hm t i * (∑ j ∈ range Xn, hx (u / 91) (u % 91) j * XR (u / 91) i j - 1 / 2 * ∑ j ∈ range Xn, hm u j * XM i j) -/ sr
  have g {t u} (p : t∈range 546) (q : u∈range 546) (e : t≤ u) : ⟪kt t,kt u⟫=XGX t u := by
    rw [kt,kt,lcc fun i a j b => XGe a b (l p) (l q)]; /-> ⊢ ∑ i ∈ range Xn, hx (t / 91) (t % 91) i * ∑ j ∈ range Xn, hx (u / 91) (u % 91) j * XG (t / 91) (u / 91) i j = XGX t u -/ simp only [XGX,GX,e,Nat.div_le_div_right e,if_true]
  rw [qcg (N:=fun t u => (if t≤ u then XGX t u else XGX u t)-MRX t u-MRX u t) _ fun t p u q => by
    --> t : ℕ;  p : t ∈ range 546;  u : ℕ;  q : u ∈ range 546
    --> ⊢ ⟪kt t - lc Xn (hm t) bx,kt u - lc Xn (hm u) bx⟫ = (if t ≤ u then XGX t u else XGX u t) - MRX t u - MRX u t
    rw [←m t q,←m u p]; simp only [inner_sub_left,inner_sub_right]
    --> ⊢ ⟪kt t,kt u⟫ - ⟪lc Xn (hm t) bx,kt u⟫ - (⟪kt t,lc Xn (hm u) bx⟫ - ⟪lc Xn (hm t) bx,lc Xn (hm u) bx⟫) = … - (⟪lc Xn (hm t) bx,kt u⟫ - 1 / 2 * ⟪lc Xn (hm t) bx,lc Xn (hm u) bx⟫) - (⟪lc Xn (hm u) bx,kt t⟫ - 1 / 2 * ⟪lc Xn (hm u) bx,lc Xn (hm t) bx⟫)
    rw [icm (lc _ (hm u) _) (lc ..),icm (kt t) (lc ..)]
    --> ⊢ … - (⟪lc Xn (hm u) bx,kt t⟫ - ⟪lc Xn (hm t) bx,lc Xn (hm u) bx⟫) = … - (⟪lc Xn (hm u) bx,kt t⟫ - 1 / 2 * ⟪lc Xn (hm t) bx,lc Xn (hm u) bx⟫)
    split_ifs with e
    --> e : t ≤ u  ⊢ … = XGX t u - … - …
    · rw [g p q e]; /-> ⊢ XGX t u - ⟪lc Xn (hm t) bx,kt u⟫ - … = … -/ ring
    --> e : ¬t ≤ u  ⊢ … = XGX u t - … - …
    · rw [icm (kt t),g q p (by omega)]; ring] at b
  --> b : … ≤ 0.234 ^ 2 * ⟪JL f,JL f⟫ + QF 546 (fun t u => (if t ≤ u then XGX t u else XGX u t) - MRX t u - MRX u t) fun t => ⟪JL f,kt t⟫
  simp only [inner_sub_right,h,sub_zero,←sq] at b
  --> b : 2 * 0.234 * ∑ x ∈ range 546, ⟪JL f,kt x⟫ ^ 2 ≤ …
  rw [BBe]; /-> ⊢ 0 ≤ 1 / 6 * ∑ c ∈ range 6, ((KK c) f) f + 39e-3 * ⟪JL f,JL f⟫ -/ linarith
def wz (z) := lc Xn (hz z) bx
lemma Blo (f) : 0≤BB f f+S[z:87] ⟪JL f,wz z⟫^2 := by
  have P (a) : 1e-30*(S[i:Xn] a i^2)≤BB (lc Xn a Xv) (lc Xn a Xv)+S[z:87] ⟪JL (lc Xn a Xv),wz z⟫^2 := by
    have := f_x3.q a
    --> this : 0 ≤ QF Xn (fun i j => XB i j + ∑ z ∈ range 87, BZ z i * BZ z j - 1e-30 * dl i j) a
    rw [qsub,qadd,qmul,qdl,qsq] at this
    --> this : 0 ≤ QF Xn XB a + ∑ z ∈ range 87, (∑ i ∈ range Xn, a i * BZ z i) ^ 2 - 1e-30 * ∑ i ∈ range Xn, a i ^ 2
    simp only [wz,Blc,Jlc,lcc fun i a j b => XBe a b]
    --> ⊢ 1e-30 * ∑ i ∈ range Xn, a i ^ 2 ≤ ∑ i ∈ range Xn, a i * ∑ j ∈ range Xn, a j * XB i j + ∑ x ∈ range 87, (∑ i ∈ range Xn, a i * ∑ j ∈ range Xn, hz x j * XB i j) ^ 2
    rw [show QF Xn XB a=S[i:Xn] a i*S[j:Xn] a j*XB i j by unfold QF; ds; sr] at this
    --> this : 0 ≤ ∑ i ∈ range Xn, a i * ∑ j ∈ range Xn, a j * XB i j + … - 1e-30 * ∑ i ∈ range Xn, a i ^ 2
    unfold BZ at this; /-> this : 0 ≤ … + ∑ z ∈ range 87, (∑ i ∈ range Xn, a i * ∑ j ∈ range Xn, hz z j * XB i j) ^ 2 - 1e-30 * ∑ i ∈ range Xn, a i ^ 2 -/ linarith
  have ex (c : Fin Xn → ℝ) : ∃ a : ℕ → ℝ,c=fun i : Fin Xn => a i := ⟨fun i => if h : i<Xn then c ⟨i,h⟩ else 0,by simp⟩
  let T : (Fin Xn → ℝ) →ₗ[ℝ] Fin Xn → ℝ := (LinearMap.pi fun j : Fin Xn => BB.flip (Xv j)).comp (Fintype.linearCombination ℝ fun i : Fin Xn => Xv i)
  have Te (a : ℕ → ℝ) (f) (h : T (fun i => a i)=fun j : Fin Xn => BB f (Xv j)) (b) : ⟪JL (lc Xn a Xv),lc Xn b bx⟫=⟪JL f,lc Xn b bx⟫ := by
    rw [lcr,lcr]; refine sc fun j p => ?_
    --> j : ℕ;  p : j ∈ range Xn  ⊢ b j * ⟪JL (lc Xn a Xv),bx j⟫ = b j * ⟪JL f,bx j⟫
    rw [←bxe _ p,←bxe _ p,lc,sum_range]; /-> ⊢ b j * (BB (∑ i, a ↑i • Xv ↑i)) (Xv j) = b j * (BB f) (Xv j) -/ exact congrArg (b j*·) (congrFun h ⟨j,rm p⟩)
  have : Function.Injective T := (injective_iff_map_eq_zero T).2 fun c h => by
    --> c : Fin Xn → ℝ;  h : T c = 0  ⊢ c = 0
    obtain ⟨a,rfl⟩ := ex c
    --> a : ℕ → ℝ;  h : (T fun i => a ↑i) = 0  ⊢ (fun i => a ↑i) = 0
    have p := P a
    --> p : 1e-30 * ∑ i ∈ range Xn, a i ^ 2 ≤ (BB (lc Xn a Xv)) (lc Xn a Xv) + ∑ z ∈ range 87, ⟪JL (lc Xn a Xv),wz z⟫ ^ 2
    simp [Blc,wz,Te a 0 (by rw [h]; ext; simp)] at p
    --> p : 1e-30 * ∑ i ∈ range Xn, a i ^ 2 ≤ 0
    ext i; have := single_le_sum (fun i _ => sq_nonneg (a i)) (mr i.2)
    --> i : Fin Xn;  this : a ↑i ^ 2 ≤ ∑ x ∈ range Xn, a x ^ 2  ⊢ a ↑i = 0 i
    exact (sq_nonpos_iff _).1 (by linarith)
  obtain ⟨c,h⟩ := LinearMap.surjective_of_injective this fun j => BB f (Xv j)
  --> c : Fin Xn → ℝ;  h : T c = fun j => (BB f) (Xv ↑j)
  obtain ⟨a,rfl⟩ := ex c
  --> a : ℕ → ℝ;  h : (T fun i => a ↑i) = fun j => (BB f) (Xv ↑j)
  have e := Te a f h; have p := P a
  --> e : ∀ (b : ℕ → ℝ), ⟪JL (lc Xn a Xv),lc Xn b bx⟫ = ⟪JL f,lc Xn b bx⟫
  --> p : 1e-30 * ∑ i ∈ range Xn, a i ^ 2 ≤ (BB (lc Xn a Xv)) (lc Xn a Xv) + ∑ z ∈ range 87, ⟪JL (lc Xn a Xv),wz z⟫ ^ 2
  have q := Bpos (f-lc Xn a Xv) fun b => by rw [map_sub,inner_sub_left,e,sub_self]
  --> q : 0 ≤ (BB (f - lc Xn a Xv)) (f - lc Xn a Xv)
  simp only [map_sub,LinearMap.sub_apply,BBs (lc ..) f,Blc,wz,e] at p q ⊢
  --> p : 1e-30 * ∑ i ∈ range Xn, a i ^ 2 ≤ ⟪JL f,lc Xn a bx⟫ + ∑ x ∈ range 87, ⟪JL f,lc Xn (hz x) bx⟫ ^ 2
  --> q : 0 ≤ (BB f) f - ⟪JL f,lc Xn a bx⟫ - (⟪JL f,lc Xn a bx⟫ - ⟪JL f,lc Xn a bx⟫)
  --> ⊢ 0 ≤ (BB f) f + ∑ z ∈ range 87, ⟪JL f,lc Xn (hz z) bx⟫ ^ 2
  have : 0≤S[i:Xn] a i^2 := by positivity
  linarith
def Wv (t : ℕ) := if t<209 then JL (Po t) else wz (t-209)
lemma GWe (t u) : ⟪Wv t,Wv u⟫=GW t u := by
  have this (a z) : ⟪JL (Po a),wz z⟫=CZ a z := by
    rw [Po,Jlc]; refine lcc (M:=PB) (fun i h j k => ?_) _ _
    --> i : ℕ;  h : i ∈ range Pn;  j : ℕ;  k : j ∈ range Xn  ⊢ ⟪JL (Pv i),bx j⟫ = PB i j
    have p := f_Ppos i h; have q := f_Xpos j k
    --> p : 0 < Pa i;  q : 0 < Xa j
    have d : ‖Pp i-Xp j‖^2=PXd i j := ptd _ _
    unfold bx; inr; /-> ⊢ 1 / 6 * ∑ i_1 ∈ range 6, ⟪JL (Pv i),kx i_1 j⟫ + 39e-3 * ⟪JL (Pv i),JL (Xv j)⟫ = PB i j -/ simp only [Pv,Xv,kx,kwe p q,jj,gVe p,gVe q,ip,(iov p q _ _).2,norm_sub_rev (Xp j) (Pp i),d,Xpn,Ppn,PB]
  unfold Wv GW; split_ifs
  --> h✝¹ : t < 209;  h✝ : u < 209  ⊢ ⟪JL (Po t),JL (Po u)⟫ = PS2 t u
  · rw [jj,Poe,Poe]; /-> ⊢ ip (Pf t) (Pf u) = PS2 t u -/ exact (PSi ..).2
  --> h✝¹ : t < 209;  h✝ : ¬u < 209  ⊢ ⟪JL (Po t),wz (u - 209)⟫ = CZ t (u - 209)
  · exact this ..
  --> h✝¹ : ¬t < 209;  h✝ : u < 209  ⊢ ⟪wz (t - 209),JL (Po u)⟫ = CZ u (t - 209)
  · rw [icm,this]
  --> h✝¹ : ¬t < 209;  h✝ : ¬u < 209  ⊢ ⟪wz (t - 209),wz (u - 209)⟫ = ZZ (t - 209) (u - 209)
  · exact lcc (fun i a j b => XMe a b) _ _
def ch (a) := lc 296 (Fm a) Wv
lemma chG : psd 215 fun a b => dl a b-⟪ch a,ch b⟫ := by simp only [ch,lcc fun i _ j _ => GWe i j]; /-> ⊢ psd 215 fun a b => dl a b - ∑ i ∈ range 296, Fm a i * ∑ j ∈ range 296, Fm b j * GW i j -/ exact f_gram
lemma che {a} (h : a<209) : ch a=tl (Pf a) := by
  have e : ch a=Wv a := by simp [ch,lc,Fm,h,dl,show a<296 by omega]
  simp [e,h,Wv,←Poe]; /-> ⊢ JL (Po a) = tl ↑(Po a) -/ rfl
def h1 (f g : Fn) := kin f g/2-S[c:6] ∫ x,f x*g x/‖x-NP c‖
lemma one (f : VV) : QF 215 hh (fun a => ⟪JL f,ch a⟫)≤ h1 f.1 f.1+0.54*ip f.1 f.1 := by
  have a := Blo f; rw [BBe] at a
  --> a : 0 ≤ 1 / 6 * ∑ c ∈ range 6, ((KK c) f) f + 39e-3 * ⟪JL f,JL f⟫ + ∑ z ∈ range 87, ⟪JL f,wz z⟫ ^ 2
  have b := sum_le_sum (s:=range 6) fun c _ => (KKb c f).1
  --> b : ∑ i ∈ range 6, ((KK i) f) f ≤ ∑ i ∈ range 6, ((kin ↑f ↑f / 2 - 6 * ∫ (x : Space), ↑f x * ↑f x / ‖x - NP i‖) + 0.381 * ⟪JL f,JL f⟫)
  simp only [sum_add_distrib,sum_sub_distrib,sum_const,card_range,nsmul_eq_mul,←mul_sum] at b
  --> b : ∑ i ∈ range 6, ((KK i) f) f ≤ (↑6 * (kin ↑f ↑f / 2) - 6 * ∑ i ∈ range 6, …) + ↑6 * (0.381 * ⟪JL f,JL f⟫)
  let c := fun t => ⟪JL f,Wv t⟫
  obtain ⟨y,hy⟩ : ∃ y : ℕ → ℝ,∀ u∈range 296,S[t:296] y t*Qm t u=c u := by
    let N := fun t u => if t<209 ∧ 209≤u then Aq t u else 0
    have q (t u) : Qm t u=dl t u+N t u := by simp [Qm,N]
    refine ⟨fun u => c u-S[t:296] c t*N t u,fun u hu => ?_⟩
    --> u : ℕ;  hu : u ∈ range 296
    --> ⊢ ∑ t ∈ range 296, (fun u => c u - ∑ t ∈ range 296, c t * N t u) t * Qm t u = c u
    have z (t) : (c t-S[s:296] c s*N s t)*N t u=c t*N t u := by
      by_cases h : t<209
      --> h : t < 209
      · simp [N,show ¬209≤t by omega]
      --> h : ¬t < 209
      · simp [N,h]
    simp only [q,mul_add,sum_add_distrib,z]; /-> ⊢ ∑ x ∈ range 296, (c x - ∑ t ∈ range 296, c t * N t x) * dl x u + ∑ x ∈ range 296, c x * N x u = c u -/ simp [dl,rm hu]
  have d := f_dom.q y
  --> d : 0 ≤ QF 296 (fun t u => 0.12 * (2 * TQ t u - ∑ v ∈ range 296, Tm t v * GT u v) - ∑ v ∈ range 296, Qm t v * DQ u v) y
  have e := domi 296 (fun v => S[t:296] y t*Tm t v) Wv (JL f) 1
  --> e : 2 * 1 * ∑ i ∈ range 296, (∑ t ∈ range 296, y t * Tm t i) * ⟪JL f,Wv i⟫ ≤ 1 ^ 2 * ⟪JL f,JL f⟫ + QF 296 (fun i j => ⟪Wv i,Wv j⟫) fun v => ∑ t ∈ range 296, y t * Tm t v
  simp only [GWe] at e
  --> e : … ≤ 1 ^ 2 * ⟪JL f,JL f⟫ + QF 296 (fun i j => GW i j) …
  have tq : S[v:296] (S[t:296] y t*Tm t v)*⟪JL f,Wv v⟫=QF 296 TQ y := by
    trans S[v:296] (S[t:296] y t*Tm t v)*S[u:296] y u*Qm u v
    --> ⊢ … = ∑ v ∈ range 296, (∑ t ∈ range 296, y t * Tm t v) * ∑ u ∈ range 296, y u * Qm u v
    · exact sc fun v h => by rw [hy v h]
    --> ⊢ ∑ v ∈ range 296, (∑ t ∈ range 296, y t * Tm t v) * ∑ u ∈ range 296, y u * Qm u v = QF 296 TQ y
    simp only [sum_mul_sum]; simp only [QF,TQ,mul_sum,sum_mul]
    --> ⊢ ∑ x ∈ range 296, ∑ i ∈ range 296, ∑ j ∈ range 296, y i * Tm i x * (y j * Qm j x) = ∑ x ∈ range 296, ∑ x_1 ∈ range 296, ∑ i ∈ range 296, y x * (Tm x i * Qm x_1 i) * y x_1
    rw [sum_comm]; refine sc fun t _ => ?_
    --> t : ℕ;  x✝ : t ∈ range 296
    --> ⊢ ∑ x ∈ range 296, ∑ j ∈ range 296, y t * Tm t x * (y j * Qm j x) = ∑ x ∈ range 296, ∑ i ∈ range 296, y t * (Tm t i * Qm x i) * y x
    rw [sum_comm]; /-> ⊢ ∑ y_1 ∈ range 296, ∑ x ∈ range 296, y t * Tm t x * (y y_1 * Qm y_1 x) = … -/ sr
  rw [tq] at e
  --> e : 2 * 1 * QF 296 TQ y ≤ 1 ^ 2 * ⟪JL f,JL f⟫ + QF 296 (fun i j => GW i j) fun v => ∑ t ∈ range 296, y t * Tm t v
  simp only [qsub,qmul,qadd,GT,DQ,qcomp] at d
  --> d : 0 ≤ 0.12 * (2 * QF 296 TQ y - QF 296 GW fun a => ∑ i ∈ range 296, y i * Tm i a) - QF 296 DM fun a => ∑ i ∈ range 296, y i * Qm i a
  have dm : QF 296 DM (fun u => S[t:296] y t*Qm t u)=QF 296 (fun t u => DM t u) c := sc fun i p => sc fun j q => by simp only [hy i p,hy j q]
  rw [dm] at d
  --> d : 0 ≤ 0.12 * (2 * QF 296 TQ y - QF 296 GW fun a => ∑ i ∈ range 296, y i * Tm i a) - QF 296 (fun t u => DM t u) c
  simp only [DM,qadd,HF,qcomp] at d
  --> d : 0 ≤ … - (QF 296 (fun i j => if i < 209 then 0 else dl i j) c + QF 215 hh fun a => ∑ i ∈ range 296, c i * Fm a i)
  have g : QF 296 (fun t u => if t<209 then 0 else dl t u) c=S[z:87] ⟪JL f,wz z⟫^2 := by
    rw [qcg (N:=fun t u => (if t<209 then 0 else 1)*dl t u) _ (by simp),qdg,sum_range_add _ 209 87,sum_eq_zero fun i h => by simp [rm h]]; /-> ⊢ 0 + ∑ x ∈ range 87, (if 209 + x < 209 then 0 else 1) * c (209 + x) ^ 2 = ∑ z ∈ range 87, ⟪JL f,wz z⟫ ^ 2 -/ simp [c,Wv]
  have k : (fun a => ⟪JL f,ch a⟫)=fun a => S[t:296] c t*Fm a t := by ext; rw [ch,lcr]; /-> x✝ : ℕ  ⊢ ∑ i ∈ range 296, Fm x✝ i * ⟪JL f,Wv i⟫ = ∑ t ∈ range 296, c t * Fm x✝ t -/ exact sc fun _ _ => mul_comm ..
  rw [k,h1,←jj]; push_cast at b; /-> b : ∑ i ∈ range 6, ((KK i) f) f ≤ (6 * (kin ↑f ↑f / 2) - …) + 6 * (0.381 * ⟪JL f,JL f⟫)  ⊢ (QF 215 hh fun a => ∑ t ∈ range 296, c t * Fm a t) ≤ (kin ↑f ↑f / 2 - ∑ c ∈ range 6, ∫ (x : Space), ↑f x * ↑f x / ‖x - NP c‖) + 0.54 * ⟪JL f,JL f⟫ -/ linarith
end

end
section

open MeasureTheory Real Finset Filter Topology Numerics
noncomputable section
variable [FF]
lemma Gan (s j a b) : Ga s j b a= -Ga s j a b := by
  unfold Ga Gd; rw [add_comm (Pla b)]; /-> ⊢ (if j < 20 then if b < 209 ∧ a < 209 ∧ cls (Pla a + Pla b) = s then gd j b a - gd j a b else 0 else dl (ja s j) b * dl (jb s j) a - dl (jb s j) b * dl (ja s j) a) = -if j < 20 then if a < 209 ∧ b < 209 ∧ cls (Pla a + Pla b) = s then gd j a b - gd j b a else 0 else dl (ja s j) a * dl (jb s j) b - dl (jb s j) a * dl (ja s j) b -/ split_ifs <;> first | ring1 | tauto
def gam (s j : ℕ) (z : Space×Space) := S[a:209,b:209] Ga s j a b*(Pf a z.1*Pf b z.2)
section
variable {s j : ℕ} (hs : s∈range 4) (hj : j∈range (ng s))
include hs hj
lemma Gsup {a b} (h : Ga s j a b≠0) : a<209 ∧ b<209 ∧ cls (Pla a+Pla b)=s := by
  have := f_un s hs j hj
  --> this : ja s j < 51 ∧ jb s j < 51 ∧ cls (Pla (ja s j) + Pla (jb s j)) = s
  unfold Ga Gd dl at h; /-> h : (if j < 20 then if a < 209 ∧ b < 209 ∧ cls (Pla a + Pla b) = s then gd j a b - gd j b a else 0 else ((if ja s j = a then 1 else 0) * if jb s j = b then 1 else 0) - (if jb s j = a then 1 else 0) * if ja s j = b then 1 else 0) ≠ 0 -/ split_ifs at h <;> grind
lemma Gun (h : ¬j<20) (f : ℕ → ℕ → ℝ) : S[a:209,b:209] Ga s j a b*f a b=f (ja s j) (jb s j)-f (jb s j) (ja s j) := by
  have := f_un s hs j hj
  --> this : ja s j < 51 ∧ jb s j < 51 ∧ cls (Pla (ja s j) + Pla (jb s j)) = s
  simp [Ga,h,dl,sub_mul,show ja s j<209 by omega,show jb s j<209 by omega]
lemma Gpe (i k) : Gp s j i k=S[a:209,b:209] Ga s j a b*(PC a i*PC b k) := by
  unfold Gp; split_ifs with h
  --> h : j < 20
  --> ⊢ ∑ a ∈ range 209, PC a i * G1 s j k a = ∑ a ∈ range 209, ∑ b ∈ range 209, Ga s j a b * (PC a i * PC b k)
  · simp only [G1,Gt,Ga,h,if_true]; ds; /-> ⊢ ∑ x ∈ range 209, ∑ i_1 ∈ range 209, PC x i * (Gd s j x i_1 * PC i_1 k) = ∑ x ∈ range 209, ∑ x_1 ∈ range 209, Gd s j x x_1 * (PC x i * PC x_1 k) -/ sr
  --> h : ¬j < 20  ⊢ PC (ja s j) i * PC (jb s j) k - PC (jb s j) i * PC (ja s j) k = …
  · rw [Gun hs hj h]
lemma Gpa (i k) : Gp s j k i= -Gp s j i k := by
  rw [Gpe hs hj,Gpe hs hj,sum_comm]; simp only [←sum_neg_distrib]; /-> ⊢ ∑ y ∈ range 209, ∑ x ∈ range 209, Ga s j x y * (PC x k * PC y i) = ∑ x ∈ range 209, ∑ x_1 ∈ range 209, -(Ga s j x x_1 * (PC x i * PC x_1 k)) -/ exact sc fun a _ => sc fun b _ => by rw [Gan]; /-> a : ℕ;  x✝¹ : a ∈ range 209;  b : ℕ;  x✝ : b ∈ range 209  ⊢ -Ga s j a b * (PC b k * PC a i) = -(Ga s j a b * (PC a i * PC b k)) -/ ring
lemma Gps {g i k} (h : g∈range 4) (hi : i∈range Pn) (hk : k∈range Pn) : Gp s j (Ppe g i) (Ppe g k)=chi s g*Gp s j i k := by
  simp only [Gpe hs hj]; ds; refine sc fun a p => sc fun b q => ?_
  --> a : ℕ;  p : a ∈ range 209;  b : ℕ;  q : b ∈ range 209
  --> ⊢ Ga s j a b * (PC a (Ppe g i) * PC b (Ppe g k)) = chi s g * (Ga s j a b * (PC a i * PC b k))
  by_cases z : Ga s j a b=0
  --> z : Ga s j a b = 0
  · simp [z]
  --> z : ¬Ga s j a b = 0
  have := f_Pchi a p b q g h; rw [(Gsup hs hj z).2.2] at this
  --> this : chi s g = chi (cls (Pla a)) g * chi (cls (Pla b)) g
  rw [this,PCs p h hi,PCs q h hk]; /-> ⊢ Ga s j a b * (chi (cls (Pla a)) g * PC a i * (chi (cls (Pla b)) g * PC b k)) = chi (cls (Pla a)) g * chi (cls (Pla b)) g * (Ga s j a b * (PC a i * PC b k)) -/ ring
lemma game (z) : gam s j z=S[i:Pn,k:Pn] Gp s j i k*(Pg i z.1*Pg k z.2) := by
  simp only [gam,Pf,sum_mul_sum,Gpe hs hj]; ds; rw [rot4]; /-> ⊢ ∑ c ∈ range Pn, ∑ d ∈ range Pn, ∑ a ∈ range 209, ∑ b ∈ range 209, Ga s j a b * (PC a c * Pg c z.1 * (PC b d * Pg d z.2)) = ∑ x ∈ range Pn, ∑ x_1 ∈ range Pn, ∑ x_2 ∈ range 209, ∑ i ∈ range 209, Ga s j x_2 i * (PC x_2 x * PC i x_1) * (Pg x z.1 * Pg x_1 z.2) -/ sr
lemma Gorb (f : ℕ → ℕ → ℝ) : S[i:Pn,k:Pn] Gp s j i k*f i k=(S[q:Pq] Gq s j q*S[g:4] chi s g*(f (PhI q g) (PhJ q g)-f (PhJ q g) (PhI q g)))/8 := by
  rw [Porb]; ds; refine sc fun q p => sc fun g h => ?_
  --> q : ℕ;  p : q ∈ range Pq;  g : ℕ;  h : g ∈ range 4
  --> ⊢ ↑(Pwt q) / 8 * (Gp s j (Ppe g (PqI q)) (Ppe g (PqJ q)) * f (Ppe g (PqI q)) (Ppe g (PqJ q)) + Gp s j (Ppe g (PqJ q)) (Ppe g (PqI q)) * f (Ppe g (PqJ q)) (Ppe g (PqI q))) = Gq s j q * (chi s g * …) / 8
  rw [Gpa hs hj _ (Ppe g (PqJ q)),Gps hs hj h (mr (f_Pqlt q p).1) (mr (f_Pqlt q p).2),Gq,PhI,PhJ]; /-> ⊢ ↑(Pwt q) / 8 * (chi s g * Gp s j (PqI q) (PqJ q) * f (Ppe g (PqI q)) (Ppe g (PqJ q)) + -(chi s g * Gp s j (PqI q) (PqJ q)) * f (Ppe g (PqJ q)) (Ppe g (PqI q))) = ↑(Pwt q) * Gp s j (PqI q) (PqJ q) * (chi s g * (f (Ppe g (PqI q)) (Ppe g (PqJ q)) - f (Ppe g (PqJ q)) (Ppe g (PqI q)))) / 8 -/ ring
lemma gam1 {t k} (ht : t∈range 4) (hk : k∈range (ng t)) : HI (fun z => gam s j z*gam t k z*kr 0 (z.1-z.2)) (if s=t then Rd s j k else 0) := by
  let K := fun u v => S[i:Pn,l:Pn] Gp s j i l*Pe i u l v
  refine (HI.sum _ fun u hu => HI.sum _ fun v hv => (HI.sum _ fun i hi => HI.sum _ fun l hl => (Pei hi hu hl hv).mul (Gp s j i l)).mul (Gp t k u v)).cg (fun z => ?_) ?_
  --> z : Space × Space
  --> ⊢ ∑ i ∈ range Pn, ∑ i_1 ∈ range Pn, Gp t k i i_1 * ∑ i_2 ∈ range Pn, ∑ i_3 ∈ range Pn, Gp s j i_2 i_3 * (Pg i_2 z.1 * Pg i z.1 * (Pg i_3 z.2 * Pg i_1 z.2) * kr 0 (z.1 - z.2)) = …
  · rw [game hs hj,game ht hk]; ds; /-> ⊢ ∑ x ∈ range Pn, ∑ x_1 ∈ range Pn, ∑ x_2 ∈ range Pn, ∑ i ∈ range Pn, Gp t k x x_1 * (Gp s j x_2 i * (Pg x_2 z.1 * Pg x z.1 * (Pg i z.2 * Pg x_1 z.2) * kr 0 (z.1 - z.2))) = ∑ x ∈ range Pn, ∑ x_1 ∈ range Pn, ∑ x_2 ∈ range Pn, ∑ i ∈ range Pn, Gp s j x_2 i * (Pg x_2 z.1 * Pg i z.2) * (Gp t k x x_1 * (Pg x z.1 * Pg x_1 z.2)) * kr 0 (z.1 - z.2) -/ sr
  --> ⊢ ∑ i ∈ range Pn, ∑ i_1 ∈ range Pn, Gp t k i i_1 * ∑ i_2 ∈ range Pn, ∑ i_3 ∈ range Pn, Gp s j i_2 i_3 * Pe i_2 i i_3 i_1 = if s = t then Rd s j k else 0
  change S[u:Pn,v:Pn] Gp t k u v*K u v=_
  --> ⊢ ∑ u ∈ range Pn, ∑ v ∈ range Pn, Gp t k u v * K u v = if s = t then Rd s j k else 0
  have Ka (u v) : K v u= -K u v := by
    simp only [K,←sum_neg_distrib]; rw [sum_comm]; /-> ⊢ ∑ y ∈ range Pn, ∑ x ∈ range Pn, Gp s j x y * Pe x v y u = ∑ x ∈ range Pn, ∑ x_1 ∈ range Pn, -(Gp s j x x_1 * Pe x u x_1 v) -/ exact sc fun _ _ => sc fun _ _ => by rw [Gpa hs hj,Pe2]; /-> x✝² : x✝³ ∈ range Pn;  x✝ : x✝¹ ∈ range Pn  ⊢ -Gp s j x✝³ x✝¹ * Pe x✝³ u x✝¹ v = -(Gp s j x✝³ x✝¹ * Pe x✝³ u x✝¹ v) -/ ring
  trans (S[g:4] chi s g*chi t g)/4*S[q:Pq] Kq s j q*Gq t k q
  --> ⊢ … = (∑ g ∈ range 4, chi s g * chi t g) / 4 * ∑ q ∈ range Pq, Kq s j q * Gq t k q
  · rw [Gorb ht hk]; ds; refine sc fun q p => sc fun g h => ?_
    --> q : ℕ;  p : q ∈ range Pq;  g : ℕ;  h : g ∈ range 4
    --> ⊢ Gq t k q * (chi t g * (K (PhI q g) (PhJ q g) - K (PhJ q g) (PhI q g))) / 8 = chi s g * chi t g / 4 * (Kq s j q * Gq t k q)
    have x := mr (f_Pqlt q p).1; have y := mr (f_Pqlt q p).2
    --> x : PqI q ∈ range Pn;  y : PqJ q ∈ range Pn
    have a : K (PhI q g) (PhJ q g)=chi s g*K (PqI q) (PqJ q) := by
      simp only [K,mul_sum,PhI,PhJ]; symm; refine Psum (g12 h) fun i hi => Psum (g12 h) fun l hl => ?_
      --> i : ℕ;  hi : i ∈ range Pn;  l : ℕ;  hl : l ∈ range Pn
      --> ⊢ chi s g * (Gp s j i l * Pe i (PqI q) l (PqJ q)) = Gp s j (Ppe g i) (Ppe g l) * Pe (Ppe g i) (Ppe g (PqI q)) (Ppe g l) (Ppe g (PqJ q))
      rw [Gps hs hj h hi hl,Peg hi x hl y (g12 h)]; /-> ⊢ chi s g * (Gp s j i l * Pe i (PqI q) l (PqJ q)) = chi s g * Gp s j i l * Pe i (PqI q) l (PqJ q) -/ ring
    have b : K (PqI q) (PqJ q)=Kq s j q := by
      simp only [K]; rw [Gorb hs hj]; unfold Kq Es PhI PhJ; ds; refine sc fun r p => sc fun g h => ?_
      --> h✝ : g✝ ∈ range 4;  a : K (PhI q g✝) (PhJ q g✝) = chi s g✝ * K (PqI q) (PqJ q);  r : ℕ
      --> p : r ∈ range Pq
      --> ⊢ Gq s j r * (chi s g * (Pe (Ppe g (PqI r)) (PqI q) (Ppe g (PqJ r)) (PqJ q) - Pe (Ppe g (PqJ r)) (PqI q) (Ppe g (PqI r)) (PqJ q))) / 8 = Gq s j r * (chi s g * (PE (Ppe g (PqI r)) (PqI q) (Ppe g (PqJ r)) (PqJ q) - PE (Ppe g (PqJ r)) (PqI q) (Ppe g (PqI r)) (PqJ q))) / 8
      have u := Plt (g12 h) (mr (f_Pqlt r p).1); have v := Plt (g12 h) (mr (f_Pqlt r p).2)
      --> u : Ppe g (PqI r) ∈ range Pn;  v : Ppe g (PqJ r) ∈ range Pn
      rw [PEe u x v y,PEe v x u y]
    rw [Ka (PhI q g),a,b]; /-> ⊢ Gq t k q * (chi t g * (chi s g * Kq s j q - -(chi s g * Kq s j q))) / 8 = … -/ ring
  --> ⊢ (∑ g ∈ range 4, chi s g * chi t g) / 4 * ∑ q ∈ range Pq, Kq s j q * Gq t k q = if s = t then Rd s j k else 0
  rw [f_chi s hs t ht]; /-> ⊢ ↑(if s = t then 4 else 0) / 4 * ∑ q ∈ range Pq, Kq s j q * Gq t k q = if s = t then Rd s j k else 0 -/ split_ifs with e <;> simp [e,Rd]
lemma gam2 {k} (hk : k∈range (ng s)) (l : j≤ k) : HI (fun z => gam s j z*gam s k z*kr 0 (z.1-z.2)) (Rt s j k) := by
  rw [Rt,if_pos ⟨l,rm hk⟩]; split_ifs with h
  --> h : j < 20  ⊢ HI (fun z => gam s j z * gam s k z * kr 0 (z.1 - z.2)) (Rd s j k)
  · simpa using gam1 hs hj hs hk
  --> h : ¬j < 20
  --> ⊢ HI … (2 * (PJ (ja s j) (ja s k) (jb s j) (jb s k) - PJ (ja s j) (jb s k) (jb s j) (ja s k)))
  obtain ⟨a,b,_⟩ := f_un s hs j hj; obtain ⟨c,d,_⟩ := f_un s hs k hk
  --> a : ja s j < 51;  b : jb s j < 51;  right✝¹ : cls (Pla (ja s j) + Pla (jb s j)) = s;  c : ja s k < 51
  --> d : jb s k < 51;  right✝ : cls (Pla (ja s k) + Pla (jb s k)) = s
  have i := (PJi (mr a) (mr c) (mr b) (mr d)).sub (PJi (mr a) (mr d) (mr b) (mr c))
  --> i : HI (fun x => Pf (ja s j) x.1 * Pf (ja s k) x.1 * (Pf (jb s j) x.2 * Pf (jb s k) x.2) * kr 0 (x.1 - x.2) - Pf (ja s j) x.1 * Pf (jb s k) x.1 * (Pf (jb s j) x.2 * Pf (ja s k) x.2) * kr 0 (x.1 - x.2)) (PJ (ja s j) (ja s k) (jb s j) (jb s k) - PJ (ja s j) (jb s k) (jb s j) (ja s k))
  refine (i.add (i.mp (g:=Prod.swap) Measure.measurePreserving_swap)).cg (fun z => ?_) (by ring)
  --> z : Space × Space  ⊢ (long)
  rw [gam,gam,Gun hs hj h,Gun hs hk (by omega)]; simp [kr,norm_sub_rev z.2]; ring
lemma gam3 {t k} (ht : t∈range 4) (hk : k∈range (ng t)) : HI (fun z => gam s j z*gam t k z*kr 0 (z.1-z.2)) (if s=t then Rm s j k else 0) := by
  split_ifs with e
  --> e : s = t  ⊢ HI (fun z => gam s j z * gam t k z * kr 0 (z.1 - z.2)) (Rm s j k)
  · subst e; unfold Rm; split_ifs with l
    --> ht : s ∈ range 4;  hk : k ∈ range (ng s);  l : j ≤ k
    --> ⊢ HI (fun z => gam s j z * gam s k z * kr 0 (z.1 - z.2)) (Rt s j k)
    exacts [gam2 hs hj hk l,(gam2 hs hk hj (by omega)).cg (fun _ => by ring) rfl]
  --> e : ¬s = t  ⊢ HI (fun z => gam s j z * gam t k z * kr 0 (z.1 - z.2)) 0
  · simpa [e] using gam1 hs hj ht hk
def tq (c : ℕ → ℕ → ℝ) (s j : ℕ) := S[a:209,b:209] Ga s j a b*c a b
def wq (c : ℕ → ℕ → ℝ) := S[s:4] QF (ng s) (Wm s) (tq c s)
lemma bazley {u : Space×Space → ℝ} {v} {c : ℕ → ℕ → ℝ} (i : HI (fun z => u z^2/‖z.1-z.2‖) v) (z : ∀ x,u (x,x)=0) (h : ∀ a∈range 209,∀ b∈range 209,HI (fun z => Pf a z.1*Pf b z.2*u z) (c a b)) : wq c≤ v := by
  obtain ⟨y,hy⟩ : ∃ y : ℕ → ℕ → ℝ,∀ s j,S[t:ng s] tq c s t*Wm s j t=y s j := ⟨_,fun _ _ => rfl⟩
  let g := fun z => S[s:4,j:ng s] y s j*gam s j z
  have a : HI (fun z => g z*u z) (wq c) := by
    refine (HI.sum (range 4) fun s _ => HI.sum (range (ng s)) fun j _ => (HI.sum _ fun a p => HI.sum _ fun b q => (h a p b q).mul (Ga s j a b)).mul (y s j)).cg (fun z => ?_) (sc fun s _ => sc fun j _ => ?_)
    --> z : Space × Space
    --> ⊢ ∑ i ∈ range 4, ∑ i_1 ∈ range (ng i), y i i_1 * ∑ i_2 ∈ range 209, ∑ i_3 ∈ range 209, Ga i i_1 i_2 i_3 * (Pf i_2 z.1 * Pf i_3 z.2 * u z) = g z * u z
    · simp only [g,gam]; ds; /-> ⊢ ∑ x ∈ range 4, ∑ x_1 ∈ range (ng x), ∑ x_2 ∈ range 209, ∑ i ∈ range 209, y x x_1 * (Ga x x_1 x_2 i * (Pf x_2 z.1 * Pf i z.2 * u z)) = ∑ x ∈ range 4, ∑ x_1 ∈ range (ng x), ∑ x_2 ∈ range 209, ∑ i ∈ range 209, y x x_1 * (Ga x x_1 x_2 i * (Pf x_2 z.1 * Pf i z.2)) * u z -/ sr
    --> hs : s✝ ∈ range 4;  hj : j✝ ∈ range (ng s✝)
    --> ⊢ y s j * ∑ i ∈ range 209, ∑ i_1 ∈ range 209, Ga s j i i_1 * c i i_1 = ∑ j_1 ∈ range (ng s), tq c s j * Wm s j j_1 * tq c s j_1
    · rw [←tq,←hy]; ds; /-> ⊢ ∑ i ∈ range (ng s), tq c s i * Wm s j i * tq c s j = ∑ j_1 ∈ range (ng s), tq c s j * Wm s j j_1 * tq c s j_1 -/ sr
  have b : HI (fun z => g z*g z*‖z.1-z.2‖) (S[s:4] QF (ng s) (Rm s) (y s)) := by
    refine (HI.sum _ fun s p => HI.sum _ fun j q => HI.sum _ fun t r => HI.sum _ fun k l => (gam3 p q r l).mul (y s j*y t k)).cg (fun z => ?_) (sc fun s p => sc fun j _ => ?_)
    --> z : Space × Space
    --> ⊢ ∑ i ∈ range 4, ∑ i_1 ∈ range (ng i), ∑ i_2 ∈ range 4, ∑ i_3 ∈ range (ng i_2), y i i_1 * y i_2 i_3 * (gam i i_1 z * gam i_2 i_3 z * kr 0 (z.1 - z.2)) = g z * g z * ‖z.1 - z.2‖
    · simp only [g,kr,if_true]; ds; /-> ⊢ ∑ x ∈ range 4, ∑ x_1 ∈ range (ng x), ∑ x_2 ∈ range 4, ∑ x_3 ∈ range (ng x_2), y x x_1 * y x_2 x_3 * (gam x x_1 z * gam x_2 x_3 z * ‖z.1 - z.2‖) = ∑ x ∈ range 4, ∑ x_1 ∈ range (ng x), ∑ x_2 ∈ range 4, ∑ i ∈ range (ng x_2), y x_2 i * gam x_2 i z * (y x x_1 * gam x x_1 z) * ‖z.1 - z.2‖ -/ sr
    --> hs : s✝ ∈ range 4;  hj : j✝ ∈ range (ng s✝);  p : s ∈ range 4
    --> ⊢ (∑ i ∈ range 4, ∑ i_1 ∈ range (ng i), y s j * y i i_1 * if s = i then Rm s j i_1 else 0) = ∑ j_1 ∈ range (ng s), y s j * Rm s j j_1 * y s j_1
    · simp [rm p]; /-> ⊢ ∑ x ∈ range (ng s), y s j * y s x * Rm s j x = ∑ j_1 ∈ range (ng s), y s j * Rm s j j_1 * y s j_1 -/ sr
  have l : S[s:4] QF (ng s) (Rm s) (y s)≤ wq c := sum_le_sum fun s p => by
    --> hs : s✝ ∈ range 4;  hj : j ∈ range (ng s✝);  p : s ∈ range 4
    --> ⊢ QF (ng s) (Rm s) (y s) ≤ QF (ng s) (Wm s) (tq c s)
    have := (f_baz s p).q (tq c s); simp only [qsub,RW,qcomp,hy] at this; /-> this : 0 ≤ QF (ng s) (Wm s) (tq c s) - QF (ng s) (Rm s) fun a => y s a -/ linarith
  have := (a.mul 2).le (i.add b) fun ⟨x,w⟩ => by
    --> x✝ : Space × Space;  x w : Space
    --> ⊢ 2 * (g (x, w) * u (x, w)) ≤ u (x, w) ^ 2 / ‖(x, w).1 - (x, w).2‖ + g (x, w) * g (x, w) * ‖(x, w).1 - (x, w).2‖
    by_cases e : x=w
    --> e : x = w
    · simp [e,z]
    --> e : ¬x = w
    have := norm_sub_pos_iff.2 e
    --> this : 0 < ‖x - w‖
    dsimp only; field_simp; /-> ⊢ 2 * g (x, w) * u (x, w) * ‖x - w‖ ≤ u (x, w) ^ 2 + g (x, w) ^ 2 * ‖x - w‖ ^ 2 -/ nlinarith [sq_nonneg (u (x,w)-g (x,w)*‖x-w‖)]
  --> this : 2 * wq c ≤ v + ∑ s ∈ range 4, QF (ng s) (Rm s) (y s)
  linarith
end

end
end
section

open MeasureTheory Real Finset Filter Topology Numerics
noncomputable section
abbrev T4 := ℕ → ℕ → ℕ → ℕ → ℝ
def FS (L : ℕ) (f : T4) := S[d:L,c:L,b:L,a:L] f a b c d
def SO (L : ℕ) (f : T4) := S[d:L,c:d,b:c,a:b] f a b c d
structure AS (x : T4) : Prop where
  p : ∀ a b c d,x b a c d= -x a b c d
  q : ∀ a b c d,x a c b d= -x a b c d
  r : ∀ a b c d,x a b d c= -x a b c d
lemma sym2s (L) (f : ℕ → ℕ → ℝ) (p : ∀ a b,f a b=f b a) (z : ∀ a,f a a=0) : S[b:L,a:L] f a b=2*S[b:L,a:b] f a b := by
  induction L with
  --> ⊢ ∑ b ∈ range 0, ∑ a ∈ range 0, f a b = 2 * ∑ b ∈ range 0, ∑ a ∈ range b, f a b
  | zero => simp
  --> h : ∑ b ∈ range L, ∑ a ∈ range L, f a b = 2 * ∑ b ∈ range L, ∑ a ∈ range b, f a b
  --> ⊢ ∑ b ∈ range (L + 1), ∑ a ∈ range (L + 1), f a b = 2 * ∑ b ∈ range (L + 1), ∑ a ∈ range b, f a b
  | succ L h => simp only [sum_range_succ,sum_add_distrib,h,z]; rw [sc fun b _ => p L b]; /-> ⊢ 2 * ∑ b ∈ range L, ∑ a ∈ range b, f a b + ∑ a ∈ range L, f a L + (∑ b ∈ range L, f b L + 0) = 2 * (∑ b ∈ range L, ∑ a ∈ range b, f a b + ∑ a ∈ range L, f a L) -/ ring
lemma sym3s (L) (f : ℕ → ℕ → ℕ → ℝ) (p : ∀ a b c,f a b c=f b a c) (q : ∀ a b c,f a b c=f a c b) (z : ∀ a c,f a a c=0) : S[c:L,b:L,a:L] f a b c=6*S[c:L,b:c,a:b] f a b c := by
  have z1 (a c) : f a c a=0 := by rw [q,z]
  have z2 (a c) : f c a a=0 := by rw [p,z1]
  induction L with
  --> ⊢ ∑ c ∈ range 0, ∑ b ∈ range 0, ∑ a ∈ range 0, f a b c = 6 * ∑ c ∈ range 0, …
  | zero => simp
  | succ L h =>
    --> h : ∑ c ∈ range L, ∑ b ∈ range L, ∑ a ∈ range L, f a b c = 6 * ∑ c ∈ range L, ∑ b ∈ range c, ∑ a ∈ range b, f a b c
    --> ⊢ ∑ c ∈ range (L + 1), ∑ b ∈ range (L + 1), ∑ a ∈ range (L + 1), f a b c = 6 * ∑ c ∈ range (L + 1), …
    simp only [sum_range_succ,sum_add_distrib,h,z,z1,z2,sum_const_zero]
    --> ⊢ 6 * ∑ c ∈ range L, … + ∑ x ∈ range L, ∑ a ∈ range L, f a x L + (∑ x ∈ range L, ∑ a ∈ range L, f a L x + 0) + (∑ x ∈ range L, ∑ x_1 ∈ range L, f L x_1 x + 0 + 0) = 6 * (∑ c ∈ range L, ∑ b ∈ range c, ∑ a ∈ range b, f a b c + ∑ b ∈ range L, ∑ a ∈ range b, f a b L)
    simp only [p L,fun a => q a L,sym2s L (f · · L) (p · · L) (z · L)]; /-> ⊢ … + 2 * … + (2 * ∑ b ∈ range L, ∑ a ∈ range b, f a b L + 0) + (2 * ∑ b ∈ range L, ∑ a ∈ range b, f a b L + 0 + 0) = 6 * (∑ c ∈ range L, ∑ b ∈ range c, ∑ a ∈ range b, f a b c + ∑ b ∈ range L, ∑ a ∈ range b, f a b L) -/ ring
lemma sym4s (L) (f : T4) (p : ∀ a b c d,f a b c d=f b a c d) (q : ∀ a b c d,f a b c d=f a c b d) (r : ∀ a b c d,f a b c d=f a b d c) (z : ∀ a c d,f a a c d=0) : FS L f=24*SO L f := by
  have z1 (a c d) : f a c a d=0 := by rw [q,z]
  have z2 (a c d) : f c a a d=0 := by rw [p,z1]
  have z3 (a c d) : f a c d a=0 := by rw [r,z1]
  have z4 (a c d) : f c a d a=0 := by rw [r,z2]
  have z5 (a c d) : f c d a a=0 := by rw [q,z4]
  unfold FS SO
  --> ⊢ ∑ d ∈ range L, ∑ c ∈ range L, ∑ b ∈ range L, ∑ a ∈ range L, f a b c d = 24 * ∑ d ∈ range L, ∑ c ∈ range d, ∑ b ∈ range c, ∑ a ∈ range b, f a b c d
  induction L with
  --> ⊢ ∑ d ∈ range 0, ∑ c ∈ range 0, ∑ b ∈ range 0, ∑ a ∈ range 0, f a b c d = 24 * ∑ d ∈ range 0, …
  | zero => simp
  | succ L h =>
    --> h : ∑ d ∈ range L, ∑ c ∈ range L, ∑ b ∈ range L, ∑ a ∈ range L, f a b c d = 24 * ∑ d ∈ range L, ∑ c ∈ range d, ∑ b ∈ range c, ∑ a ∈ range b, f a b c d
    --> ⊢ ∑ d ∈ range (L + 1), ∑ c ∈ range (L + 1), ∑ b ∈ range (L + 1), ∑ a ∈ range (L + 1), f a b c d = 24 * ∑ d ∈ range (L + 1), …
    simp only [sum_range_succ,sum_add_distrib,h,z,z1,z2,z3,z4,z5,sum_const_zero]
    simp only [p L,fun a => q a L,fun a b => r a b L,sym3s L (f · · · L) (p · · · L) (q · · · L) (z · · L)]; ring
def dt (L) (x y : T4) := FS L fun a b c d => x a b c d*y a b c d
def so (L) (x y : T4) := SO L fun a b c d => x a b c d*y a b c d
def al6 (y : T4) : T4 := fun a b c d => y a b c d-y a c b d+y a d b c+y b c a d-y b d a c+y c d a b
def al4 (y : T4) : T4 := fun a b c d => y a b c d-y b a c d+y c a b d-y d a b c
lemma FSp (L f) : FS L f=FS L fun a b c d => f b a c d := sc fun _ _ => sc fun _ _ => sum_comm
lemma FSq (L f) : FS L f=FS L fun a b c d => f a c b d := sc fun _ _ => sum_comm
lemma FSr (L f) : FS L f=FS L fun a b c d => f a b d c := sum_comm
lemma dtc (L x y) : dt L x y=dt L y x := by simp only [dt,mul_comm]
lemma dta (L) (x y z : T4) : dt L x (fun a b c d => y a b c d+z a b c d)=dt L x y+dt L x z := by simp only [dt,FS,mul_add,sum_add_distrib]
lemma dts (L) (x y z : T4) : dt L x (fun a b c d => y a b c d-z a b c d)=dt L x y-dt L x z := by simp only [dt,FS,mul_sub,sum_sub_distrib]
section
variable {x : T4} (h : AS x) (L : ℕ) (y : T4)
include h
lemma AS.dp : dt L x (fun a b c d => y b a c d)= -dt L x y := by
  rw [dt,FSp]; /-> ⊢ (FS L fun a b c d => x b a c d * y a b c d) = -dt L x y -/ simp only [dt,FS,←sum_neg_distrib,←neg_mul,←h.p]
lemma AS.dq : dt L x (fun a b c d => y a c b d)= -dt L x y := by
  rw [dt,FSq]; /-> ⊢ (FS L fun a b c d => x a c b d * y a b c d) = -dt L x y -/ simp only [dt,FS,←sum_neg_distrib,←neg_mul,←h.q]
lemma AS.dr : dt L x (fun a b c d => y a b d c)= -dt L x y := by
  rw [dt,FSr]; /-> ⊢ (FS L fun a b c d => x a b d c * y a b c d) = -dt L x y -/ simp only [dt,FS,←sum_neg_distrib,←neg_mul,←h.r]
lemma AS.d6 : dt L x (al6 y)=6*dt L x y := by
  unfold al6; simp only [dta,dts]
  --> ⊢ (((((dt L x y - dt L x fun a b c => y a c b) + dt L x fun a b c d => y a d b c) + dt L x fun a b c => y b c a) - dt L x fun a b c d => y b d a c) + dt L x fun a b c d => y c d a b) = 6 * dt L x y
  linarith [h.dq L y,h.dr L fun a b c d => y a c b d,h.dp L fun a b c d => y a c b d,h.dp L fun a b c d => y a d b c,h.dq L fun a b c d => y b d a c]
lemma AS.d4 : dt L x (al4 y)=4*dt L x y := by
  unfold al4; simp only [dta,dts]
  --> ⊢ (((dt L x y - dt L x fun a b => y b a) + dt L x fun a b c => y c a b) - dt L x fun a b c d => y d a b c) = 4 * dt L x y
  linarith [h.dp L y,h.dq L fun a b c d => y b a c d,h.dr L fun a b c d => y c a b d]
lemma AS.ds (k : AS y) : dt L x y=24*so L x y := sym4s _ _ (fun a b c d => by rw [h.p,k.p]; ring) (fun a b c d => by rw [h.q,k.q]; ring) (fun a b c d => by rw [h.r,k.r]; ring) fun a c d => by rw [show x a a c d=0 by linarith [h.p a a c d],zero_mul]
end
lemma as6 {y : T4} (p : ∀ a b c d,y b a c d= -y a b c d) (r : ∀ a b c d,y a b d c= -y a b c d) : AS (al6 y) := by
  constructor <;> intro a b c d <;> unfold al6 <;> linarith [p a b c d,r c d a b,p b c a d,r a d b c,p c d a b,r a b c d]
lemma as4 {y : T4} (q : ∀ a b c d,y a c b d= -y a b c d) (r : ∀ a b c d,y a b d c= -y a b c d) : AS (al4 y) := by
  constructor <;> intro a b c d <;> unfold al4 <;> linarith [q c a b d,q d a b c,q a b c d,r d a b c,r a b c d,r b a c d]
lemma AS.s6 {x} (h : AS x) (L) (y : T4) (p : ∀ a b c d,y b a c d= -y a b c d) (r : ∀ a b c d,y a b d c= -y a b c d) : dt L x y=4*so L x (al6 y) := by linarith [h.d6 L y,h.ds L _ (as6 p r)]
lemma sext {n L} (h : n≤L) {f : ℕ → ℝ} (z : ∀ i,n≤ i → f i=0) : (range L).sum f=(range n).sum f := (sum_subset (range_mono h) fun i _ k => z i (by simpa using k)).symm
lemma SOle {L} {f g : T4} (h : ∀ a b c d,a<b → b<c → c<d → d<L → f a b c d≤ g a b c d) : SO L f≤SO L g := sum_le_sum fun d p => sum_le_sum fun c q => sum_le_sum fun b r => sum_le_sum fun a s => h a b c d (rm s) (rm r) (rm q) (rm p)
lemma SOc {L} {f g : T4} (h : ∀ a b c d,a<b → b<c → c<d → d<L → f a b c d=g a b c d) : SO L f=SO L g := sc fun d p => sc fun c q => sc fun b r => sc fun a s => h a b c d (rm s) (rm r) (rm q) (rm p)
lemma SOm {n L} (l : n≤L) {f : T4} (h : ∀ a b c d,a<b → b<c → c<d → n≤ d → 0≤ f a b c d) : SO n f≤SO L f := sum_le_sum_of_subset_of_nonneg (range_mono l) fun d _ p => sum_nonneg fun c q => sum_nonneg fun b r => sum_nonneg fun a s => h a b c d (rm s) (rm r) (rm q) (by simpa using p)
lemma xrA (v) : AS (xr v) := by
  have s (a b) : sg b a= -sg a b := by unfold sg; /-> ⊢ (if b < a then 1 else if a < b then -1 else 0) = -if a < b then 1 else if b < a then -1 else 0 -/ split_ifs <;> first | omega | simp
  constructor <;> intro a b c d <;> unfold xr xs
  --> a b c d : ℕ
  --> ⊢ (if loc (key (215 + v) + (key b + key a + key c + key d)) = 0 then 0 else Numerics.val (loc (key (215 + v) + (key b + key a + key c + key d)) - 1) * (sg b a * sg b c * sg b d * sg a c * sg a d * sg c d)) = -if loc (key (215 + v) + (key a + key b + key c + key d)) = 0 then 0 else Numerics.val (loc (key (215 + v) + (key a + key b + key c + key d)) - 1) * (sg a b * sg a c * sg a d * sg b c * sg b d * sg c d)
  · rw [add_comm (key b),s a b]; /-> ⊢ (if … then 0 else … * (-sg a b * sg b c * sg b d * sg a c * sg a d * sg c d)) = -if loc (key (215 + v) + (key a + key b + key c + key d)) = 0 then 0 else Numerics.val (loc (key (215 + v) + (key a + key b + key c + key d)) - 1) * … -/ split_ifs <;> ring
  --> a b c d : ℕ
  --> ⊢ (if loc (key (215 + v) + (key a + key c + key b + key d)) = 0 then 0 else Numerics.val (loc (key (215 + v) + (key a + key c + key b + key d)) - 1) * (sg a c * sg a b * sg a d * sg c b * sg c d * sg b d)) = -if loc (key (215 + v) + (key a + key b + key c + key d)) = 0 then 0 else Numerics.val (loc (key (215 + v) + (key a + key b + key c + key d)) - 1) * (sg a b * sg a c * sg a d * sg b c * sg b d * sg c d)
  · rw [add_right_comm (key a) (key c) (key b),s b c]; /-> ⊢ (if … then 0 else … * (sg a c * sg a b * sg a d * -sg b c * sg c d * sg b d)) = -if loc (key (215 + v) + (key a + key b + key c + key d)) = 0 then 0 else Numerics.val (loc (key (215 + v) + (key a + key b + key c + key d)) - 1) * … -/ split_ifs <;> ring
  --> a b c d : ℕ
  --> ⊢ (if loc (key (215 + v) + (key a + key b + key d + key c)) = 0 then 0 else Numerics.val (loc (key (215 + v) + (key a + key b + key d + key c)) - 1) * (sg a b * sg a d * sg a c * sg b d * sg b c * sg d c)) = -if loc (key (215 + v) + (key a + key b + key c + key d)) = 0 then 0 else Numerics.val (loc (key (215 + v) + (key a + key b + key c + key d)) - 1) * (sg a b * sg a c * sg a d * sg b c * sg b d * sg c d)
  · rw [add_right_comm _ (key d) (key c),s c d]; /-> ⊢ (if … then 0 else … * (sg a b * sg a d * sg a c * sg b d * sg b c * -sg c d)) = -if loc (key (215 + v) + (key a + key b + key c + key d)) = 0 then 0 else Numerics.val (loc (key (215 + v) + (key a + key b + key c + key d)) - 1) * … -/ split_ifs <;> ring
lemma AS.wt {x} (h : AS x) {w : T4} (s : ∀ a b c d,w b a c d=w a b c d ∧ w a c b d=w a b c d ∧ w a b d c=w a b c d) : AS fun a b c d => w a b c d*x a b c d :=
  ⟨fun a b c d => by rw [h.p,(s a b c d).1]; ring,fun a b c d => by rw [h.q,(s a b c d).2.1]; ring,fun a b c d => by rw [h.r,(s a b c d).2.2]; /-> ⊢ w a b c d * -x a b c d = -(w a b c d * x a b c d) -/ ring⟩
lemma AS.it {x} (h : AS x) (w : ℕ → ℕ → ℕ → ℕ → Prop) [∀ a b c d,Decidable (w a b c d)] (s : ∀ a b c d,w b a c d=w a b c d ∧ w a c b d=w a b c d ∧ w a b d c=w a b c d) : AS fun a b c d => if w a b c d then x a b c d else 0 := by
  simpa using h.wt (w:=fun a b c d => if w a b c d then 1 else 0) fun a b c d => by simp only [s a b c d,and_self]
lemma AS.add {x y} (h : AS x) (k : AS y) : AS fun a b c d => x a b c d+y a b c d :=
  ⟨fun a b c d => by rw [h.p,k.p]; ring,fun a b c d => by rw [h.q,k.q]; ring,fun a b c d => by rw [h.r,k.r]; /-> ⊢ -x a b c d + -y a b c d = -(x a b c d + y a b c d) -/ ring⟩
macro "sy3" : tactic => `(tactic| (intro a b c d; refine ⟨?_,?_,?_⟩ <;> ring_nf))
end

end
section


open MeasureTheory Real Finset Filter Topology Numerics
noncomputable section
def H1 (y : T4) : T4 := fun a b c d => if a<215 then S[p:215] hh a p*y p b c d else 0
def W2 (y : T4) : T4 := fun a b c d => S[s:4,j:ng s] Ga s j a b*S[k:ng s] Wm s j k*tq (fun a b => y a b c d) s k
def Hm (y : T4) : T4 := fun a b c d => al4 (H1 y) a b c d+al6 (W2 y) a b c d+rho*y a b c d
abbrev INS (a b c d : ℕ) := cls (la a+la b+la c+la d)=1
def Od (x : T4) := ∀ a b c d,a<20 → b<20 → c<20 → d<20 → par a*par b*par c*par d=1 → x a b c d=0
macro "mo" : term => `(mr (by omega))
lemma sext2 {n L} (h : n≤L) {f : ℕ → ℕ → ℝ} (z : ∀ a b,¬(a<n ∧ b<n) → f a b=0) : S[a:L,b:L] f a b=S[a:n,b:n] f a b := by
  rw [sext h fun a k => sum_eq_zero fun b _ => z a b (by omega)]
  --> ⊢ ∑ a ∈ range n, ∑ x ∈ range L, f a x = ∑ a ∈ range n, ∑ b ∈ range n, f a b
  exact sc fun a _ => sext h fun b k => z a b (by omega)
lemma insl {a b c d} (h : INS a b c d) : a<215 ∧ b<215 ∧ c<215 ∧ d<215 := by
  have k : la a+la b+la c+la d<100 := by by_contra k; /-> k : ¬la a + la b + la c + la d < 100  ⊢ False -/ simp [INS,cls,k] at h
  unfold la at k; /-> k : ((((if a < 215 then Pla a else 100) + if b < 215 then Pla b else 100) + if c < 215 then Pla c else 100) + if d < 215 then Pla d else 100) < 100 -/ split_ifs at k <;> omega
lemma dtm (L) (x y : T4) (r : ℝ) : dt L x (fun a b c d => r*y a b c d)=r*dt L x y := by unfold dt FS; ds; /-> ⊢ ∑ x_1 ∈ range L, ∑ x_2 ∈ range L, ∑ x_3 ∈ range L, ∑ x_4 ∈ range L, x x_4 x_3 x_2 x_1 * (r * y x_4 x_3 x_2 x_1) = ∑ x_1 ∈ range L, ∑ x_2 ∈ range L, ∑ x_3 ∈ range L, ∑ i ∈ range L, r * (x i x_3 x_2 x_1 * y i x_3 x_2 x_1) -/ sr
variable [FF]
lemma xxA (v) : AS (xx v) := (xrA v).it INS (by unfold INS; /-> ⊢ ∀ (a b c d : ℕ), (cls (la b + la a + la c + la d) = 1) = (cls (la a + la b + la c + la d) = 1) ∧ (cls (la a + la c + la b + la d) = 1) = (cls (la a + la b + la c + la d) = 1) ∧ (cls (la a + la b + la d + la c) = 1) = (cls (la a + la b + la c + la d) = 1) -/ sy3)
lemma HmA {x} (h : AS x) : AS (Hm x) := by
  refine ((as4 ?_ ?_).add (as6 ?_ ?_)).add (h.wt (w:=fun _ _ _ _ => rho) (by simp)) <;> intro a b c d
  --> a b c d : ℕ  ⊢ H1 x a c b d = -H1 x a b c d
  · unfold H1; /-> ⊢ (if a < 215 then ∑ p ∈ range 215, hh a p * x p c b d else 0) = -if a < 215 then ∑ p ∈ range 215, hh a p * x p b c d else 0 -/ split_ifs <;> simp [h.q _ b c d]
  --> a b c d : ℕ  ⊢ H1 x a b d c = -H1 x a b c d
  · unfold H1; /-> ⊢ (if a < 215 then ∑ p ∈ range 215, hh a p * x p b d c else 0) = -if a < 215 then ∑ p ∈ range 215, hh a p * x p b c d else 0 -/ split_ifs <;> simp [h.r _ b c d]
  --> a b c d : ℕ  ⊢ W2 x b a c d = -W2 x a b c d
  · simp [W2,Gan _ _ a b]
  --> a b c d : ℕ  ⊢ W2 x a b d c = -W2 x a b c d
  · simp [W2,tq,h.r _ _ c d]
lemma Gz {s j a b} (hs : s∈range 4) (hj : j∈range (ng s)) (h : ¬(a<209 ∧ b<209 ∧ cls (Pla a+Pla b)=s)) : Ga s j a b=0 := by_contra fun k => h (Gsup hs hj k)
lemma tqL {L s j} (l : 215≤L) (hs : s∈range 4) (hj : j∈range (ng s)) (c) : tq c s j=S[b:L,a:L] Ga s j a b*c a b := by
  rw [sum_comm,sext2 (n:=209) (by omega) fun a b h => by rw [Gz hs hj (by tauto),zero_mul]]; /-> ⊢ tq c s j = ∑ a ∈ range 209, ∑ b ∈ range 209, Ga s j a b * c a b -/ rfl
lemma dH {L} (l : 215≤L) (x y) : dt L x (H1 y)=S[d:L,c:L,b:L,a:215,p:215] x a b c d*hh a p*y p b c d := by
  unfold dt FS; refine sc fun d _ => sc fun c _ => sc fun b _ => ?_
  --> d : ℕ;  x✝² : d ∈ range L;  c : ℕ;  x✝¹ : c ∈ range L;  b : ℕ;  x✝ : b ∈ range L
  --> ⊢ ∑ a ∈ range L, (fun a b c d => x a b c d * H1 y a b c d) a b c d = …
  rw [sext l fun a h => by simp [H1,not_lt.2 h]]
  --> ⊢ ∑ a ∈ range 215, … = …
  refine sc fun a h => ?_
  --> a : ℕ;  h : a ∈ range 215
  --> ⊢ (fun a b c d => x a b c d * H1 y a b c d) a b c d = ∑ p ∈ range 215, x a b c d * hh a p * y p b c d
  simp only [H1,if_pos (rm h)]; ds; /-> ⊢ ∑ i ∈ range 215, x a b c d * (hh a i * y i b c d) = ∑ p ∈ range 215, x a b c d * hh a p * y p b c d -/ sr
lemma dW {L} (l : 215≤L) (x y) : dt L x (W2 y)=S[d:L,c:L,s:4,j:ng s,k:ng s] tq (fun a b => x a b c d) s j*Wm s j k*tq (fun a b => y a b c d) s k := by
  unfold dt FS; refine sc fun d _ => sc fun c _ => ?_
  --> d : ℕ;  x✝¹ : d ∈ range L;  c : ℕ;  x✝ : c ∈ range L
  --> ⊢ ∑ b ∈ range L, ∑ a ∈ range L, (fun a b c d => x a b c d * W2 y a b c d) a b c d = …
  simp only [W2,mul_sum]; rw [rot3]; refine sc fun s hs => ?_
  --> s : ℕ;  hs : s ∈ range 4
  --> ⊢ ∑ a ∈ range L, ∑ b ∈ range L, ∑ x_1 ∈ range (ng s), ∑ i ∈ range (ng s), x b a c d * (Ga s x_1 b a * (Wm s x_1 i * tq (fun a b => y a b c d) s i)) = …
  rw [rot3]; refine sc fun j hj => ?_
  --> j : ℕ;  hj : j ∈ range (ng s)
  --> ⊢ ∑ a ∈ range L, ∑ b ∈ range L, ∑ i ∈ range (ng s), x b a c d * (Ga s j b a * (Wm s j i * tq (fun a b => y a b c d) s i)) = …
  rw [rot3,tqL l hs hj]; ds; /-> ⊢ ∑ c_1 ∈ range (ng s), ∑ a ∈ range L, ∑ b ∈ range L, x b a c d * (Ga s j b a * (Wm s j c_1 * tq (fun a b => y a b c d) s c_1)) = ∑ x_1 ∈ range (ng s), ∑ x_2 ∈ range L, ∑ i ∈ range L, Ga s j i x_2 * x i x_2 c d * Wm s j x_1 * tq (fun a b => y a b c d) s x_1 -/ sr
lemma dHm {x} (h : AS x) (L y) : dt L x (Hm y)=4*dt L x (H1 y)+6*dt L x (W2 y)+rho*dt L x y := by
  unfold Hm; /-> ⊢ (dt L x fun a b c d => al4 (H1 y) a b c d + al6 (W2 y) a b c d + rho * y a b c d) = … -/ rw [dta,dta,h.d4,h.d6,dtm]
lemma Hms {L x y} (l : 215≤L) (h : AS x) (k : AS y) : so L x (Hm y)=so L y (Hm x) := by
  have a := h.ds L _ (HmA k); have b := k.ds L _ (HmA h)
  --> a : dt L x (Hm y) = 24 * so L x (Hm y);  b : dt L y (Hm x) = 24 * so L y (Hm x)
  rw [dHm h] at a; rw [dHm k,dtc L y x] at b
  --> a : 4 * dt L x (H1 y) + 6 * dt L x (W2 y) + rho * dt L x y = 24 * so L x (Hm y)
  --> b : 4 * dt L y (H1 x) + 6 * dt L y (W2 x) + rho * dt L x y = 24 * so L y (Hm x)
  have c : dt L x (H1 y)=dt L y (H1 x) := by
    rw [dH l,dH l]; refine sc fun d _ => sc fun c _ => sc fun b _ => ?_
    --> d : ℕ;  x✝² : d ∈ range L;  c : ℕ;  x✝¹ : c ∈ range L;  b : ℕ;  x✝ : b ∈ range L
    --> ⊢ ∑ a ∈ range 215, ∑ p ∈ range 215, x a b c d * hh a p * y p b c d = ∑ a ∈ range 215, ∑ p ∈ range 215, y a b c d * hh a p * x p b c d
    rw [sum_comm]; refine sc fun a p => sc fun e q => ?_
    --> a : ℕ;  p : a ∈ range 215;  e : ℕ;  q : e ∈ range 215
    --> ⊢ x e b c d * hh e a * y a b c d = y a b c d * hh a e * x e b c d
    rw [(f_la a p).2.2 e q]; /-> ⊢ x e b c d * hh e a * y a b c d = y a b c d * hh e a * x e b c d -/ ring
  have d : dt L x (W2 y)=dt L y (W2 x) := by
    rw [dW l,dW l]; refine sc fun d _ => sc fun c _ => sc fun s r => ?_
    --> d : ℕ;  x✝¹ : d ∈ range L;  c : ℕ;  x✝ : c ∈ range L;  s : ℕ;  r : s ∈ range 4
    --> ⊢ ∑ j ∈ range (ng s), ∑ k ∈ range (ng s), tq (fun a b => x a b c d) s j * Wm s j k * tq (fun a b => y a b c d) s k = ∑ j ∈ range (ng s), ∑ k ∈ range (ng s), tq (fun a b => y a b c d) s j * Wm s j k * tq (fun a b => x a b c d) s k
    rw [sum_comm]; refine sc fun a p => sc fun e q => ?_
    --> a : ℕ;  p : a ∈ range (ng s);  e : ℕ;  q : e ∈ range (ng s)
    --> ⊢ tq (fun a b => x a b c d) s e * Wm s e a * tq (fun a b => y a b c d) s a = tq (fun a b => y a b c d) s a * Wm s a e * tq (fun a b => x a b c d) s e
    rw [f_ws s r a p e q]; /-> ⊢ … = tq (fun a b => y a b c d) s a * Wm s e a * tq (fun a b => x a b c d) s e -/ ring
  linarith
lemma H1x (v b c d) {a} (h : a<215) : H1 (xx v) a b c d=hX v a b c d := by
  simp only [H1,if_pos h,hh,hX,sum_mul]; rw [sum_comm]; refine sc fun j k => ?_
  --> j : ℕ;  k : j ∈ range (hn a)
  --> ⊢ ∑ x ∈ range 215, hv a j * dl (hp a j) x * xx v x b c d = hv a j * xx v (hp a j) b c d
  simp [dl,((f_la a mo).2.1 j k).1]
lemma H1z (v a b c d) (h : ¬INS a b c d) : H1 (xx v) a b c d=0 := by
  by_cases p : a<215
  --> p : a < 215
  · rw [H1x _ _ _ _ p]; refine sum_eq_zero fun j k => ?_
    --> j : ℕ;  k : j ∈ range (hn a)  ⊢ hv a j * xx v (hp a j) b c d = 0
    rw [xx,((f_la a mo).2.1 j k).2,if_neg h,mul_zero]
  --> p : ¬a < 215
  · simp [H1,p]
lemma W2z (v a b c d) (h : ¬INS a b c d) : W2 (xx v) a b c d=0 := by
  refine sum_eq_zero fun s hs => sum_eq_zero fun j hj => mul_eq_zero_of_ne_zero_imp_eq_zero fun n => sum_eq_zero fun k hk => mul_eq_zero_of_right _ <| sum_eq_zero fun p _ => sum_eq_zero fun q _ => mul_eq_zero_of_ne_zero_imp_eq_zero fun m => if_neg ?_
  --> s : ℕ;  hs : s ∈ range 4;  j : ℕ;  hj : j ∈ range (ng s);  n : Ga s j a b ≠ 0;  k : ℕ
  --> hk : k ∈ range (ng s);  p : ℕ;  x✝¹ : p ∈ range 209;  q : ℕ;  x✝ : q ∈ range 209;  m : Ga s k p q ≠ 0
  --> ⊢ ¬cls (la p + la q + la c + la d) = 1
  have n := Gsup hs hj n; have m := Gsup hs hk m
  --> n : a < 209 ∧ b < 209 ∧ cls (Pla a + Pla b) = s;  m : p < 209 ∧ q < 209 ∧ cls (Pla p + Pla q) = s
  have u (a) : la a≤100 := by unfold la; split_ifs with h; (have := (f_la a mo).1; omega); /-> h : ¬a < 215  ⊢ 100 ≤ 100 -/ rfl
  have w (a) (h : a<209) : la a=Pla a ∧ Pla a<10 := ⟨if_pos (by omega),(f_la a mo).1⟩
  have A := w a n.1; have B := w b n.2.1; have P := w p m.1; have Q := w q m.2.1; have := u c; have := u d
  --> A : la a = Pla a ∧ Pla a < 10;  B : la b = Pla b ∧ Pla b < 10;  P : la p = Pla p ∧ Pla p < 10
  --> Q : la q = Pla q ∧ Pla q < 10;  this✝ : la c ≤ 100;  this : la d ≤ 100
  have z (a) : la a=100 ∨ la a<10 ∧ la a%8<2 := by
    by_cases h : a<215
    --> h : a < 215
    · rw [show la a=Pla a from if_pos h]; /-> ⊢ Pla a = 100 ∨ Pla a < 10 ∧ Pla a % 8 < 2 -/ exact Or.inr ⟨(f_la a mo).1,f_lb a mo⟩
    --> h : ¬a < 215
    · exact Or.inl (if_neg h)
  have : cls (Pla a+Pla b)≠cls (Pla p+Pla q) ∨ cls (Pla a+Pla b+(la c+la d))=cls (Pla p+Pla q+(la c+la d)) := by
    have := f_lb a mo; have := f_lb b mo; have := f_lb p mo; have := f_lb q mo
    --> this✝² : Pla a % 8 < 2;  this✝¹ : Pla b % 8 < 2;  this✝ : Pla p % 8 < 2;  this : Pla q % 8 < 2
    have := f_cls (Pla a+Pla b) mo (Pla p+Pla q) mo (la c+la d) mo
    --> this : 2 < (Pla a + Pla b) % 8 ∨ 2 < (Pla p + Pla q) % 8 ∨ la c + la d < 100 ∧ (18 < la c + la d ∨ 2 < (la c + la d) % 8) ∨ cls (Pla a + Pla b) ≠ cls (Pla p + Pla q) ∨ cls (Pla a + Pla b + (la c + la d)) = cls (Pla p + Pla q + (la c + la d))
    have := z c; have := z d; /-> this✝ : la c = 100 ∨ la c < 10 ∧ la c % 8 < 2;  this : la d = 100 ∨ la d < 10 ∧ la d % 8 < 2 -/ omega
  simp only [INS,A.1,B.1,P.1,Q.1,←add_assoc] at this h ⊢; /-> this : … ∨ cls (Pla a + Pla b + la c + la d) = cls (Pla p + Pla q + la c + la d);  h : ¬cls (Pla a + Pla b + la c + la d) = 1  ⊢ ¬cls (Pla p + Pla q + la c + la d) = 1 -/ omega
lemma tqu {x s j} (h : AS x) (hs : s∈range 4) (hj : j∈range (ng s)) (n : ¬j<20) (c d) : tq (fun a b => x a b c d) s j=2*x (ja s j) (jb s j) c d := by
  rw [tq,Gun hs hj n,h.p (ja s j)]; /-> ⊢ x (ja s j) (jb s j) c d - -x (ja s j) (jb s j) c d = 2 * x (ja s j) (jb s j) c d -/ ring
lemma Tte {v c d j} (l : c<d) (hs : act c d∈range 4) (hj : j∈range (ng (act c d))) : tq (fun a b => xx v a b c d) (act c d) j=Tt v c d j := by
  rw [Tt,if_pos l]; split_ifs with h
  swap; /-> h : ¬j < 20  ⊢ tq (fun a b => xx v a b c d) (act c d) j = 2 * xx v (ja (act c d) j) (jb (act c d) j) c d -/ exact tqu (xxA v) hs hj h c d
  --> h : j < 20  ⊢ tq (fun a b => xx v a b c d) (act c d) j = Td v (act c d) j c d
  rw [tqL le_rfl hs hj,sym2s 215 _ (fun a b => by rw [Gan _ _ a b,(xxA v).p a b]; ring) (fun a => mul_eq_zero_of_right _ (by linarith [(xxA v).p a a c d])),Td]
  --> ⊢ 2 * ∑ b ∈ range 215, ∑ a ∈ range b, Ga (act c d) j a b * xx v a b c d = 2 * ∑ b ∈ range 215, ∑ a ∈ range (min b (nzb v c d b)), if cls (la a + la b + la c + la d) = 1 then Gt (act c d) j a b * xr v a b c d else 0
  refine congrArg _ (sc fun b _ => ?_)
  --> b : ℕ;  x✝ : b ∈ range 215
  --> ⊢ ∑ a ∈ range b, Ga (act c d) j a b * xx v a b c d = ∑ a ∈ range (min b (nzb v c d b)), if cls (la a + la b + la c + la d) = 1 then Gt (act c d) j a b * xr v a b c d else 0
  rw [←sum_subset (range_mono (min_le_left b (nzb v c d b)))]
  --> ⊢ ∑ x ∈ range (min b (nzb v c d b)), Ga (act c d) j x b * xx v x b c d = …
  · simp only [Ga,if_pos h,Gt,xx,mul_ite,mul_zero]
  --> ⊢ ∀ x ∈ range b, x ∉ range (min b (nzb v c d b)) → Ga (act c d) j x b * xx v x b c d = 0
  · intro a k n
    --> a : ℕ;  k : a ∈ range b;  n : a ∉ range (min b (nzb v c d b))
    --> ⊢ Ga (act c d) j a b * xx v a b c d = 0
    refine mul_eq_zero_of_right _ ?_
    --> ⊢ xx v a b c d = 0
    by_contra z
    --> z : ¬xx v a b c d = 0  ⊢ False
    have : (if xx v a b c d=0 then 0 else a+1)≤nzb v c d b := by
      rw [nzb,if_pos l]
      --> ⊢ (if xx v a b c d = 0 then 0 else a + 1) ≤ ∑ a ∈ range b, if xx v a b c d = 0 then 0 else a + 1
      refine le_trans ?_ (single_le_sum (fun _ _ => Nat.zero_le _) k)
      --> ⊢ (if xx v a b c d = 0 then 0 else a + 1) ≤ if xx v a b c d = 0 then 0 else a + 1
      simp [z]
    rw [if_neg z] at this; rw [mem_range] at k n; /-> k : a < b;  n : ¬a < min b (nzb v c d b);  this : a + 1 ≤ nzb v c d b -/ omega
lemma W2x (v a b c d) (p : a<b) (q : c<d) (h : INS a b c d) : W2 (xx v) a b c d=Yy v a b c d := by
  have i := insl h
  --> i : a < 215 ∧ b < 215 ∧ c < 215 ∧ d < 215
  unfold Yy; split_ifs with k
  swap; /-> k : ¬(a < 209 ∧ b < 209)  ⊢ W2 (xx v) a b c d = 0 -/ exact sum_eq_zero fun s hs => sum_eq_zero fun j hj => by rw [Gz hs hj (by tauto),zero_mul]
  --> k : a < 209 ∧ b < 209  ⊢ W2 (xx v) a b c d = Y1 v a b c d
  have e := (f_act a mo b mo c mo d mo).resolve_left (not_not.2 h)
  --> e : act c d = cls (Pla a + Pla b)
  have s := mr (f_Plab a mo b mo); have u := f_ju b mo a mo; have w := f_jv b mo a mo
  --> s : cls (Pla a + Pla b) ∈ range 4
  --> u : ∀ j ∈ range (ng (cls (Pla a + Pla b))), j < 20 ∨ Ga (cls (Pla a + Pla b)) j a b = dl (ju a b) j
  --> w : ju a b < ng (cls (Pla a + Pla b)) ∧ 20 ≤ ng (cls (Pla a + Pla b))
  rw [←e] at s u w
  --> s : act c d ∈ range 4;  u : ∀ j ∈ range (ng (act c d)), j < 20 ∨ Ga (act c d) j a b = dl (ju a b) j
  --> w : ju a b < ng (act c d) ∧ 20 ≤ ng (act c d)
  rw [W2,sum_eq_single_of_mem _ s fun t ht n => sum_eq_zero fun j hj => by rw [Gz ht hj (by omega),zero_mul]]
  --> ⊢ ∑ x ∈ range (ng (act c d)), Ga (act c d) x a b * ∑ k ∈ range (ng (act c d)), Wm (act c d) x k * tq (fun a b => xx v a b c d) (act c d) k = Y1 v a b c d
  trans S[j:ng (act c d)] ((if j<20 then Gy a b j*Wt v c d j else 0)+if ju a b=j then (if j<20 then 0 else Wt v c d j) else 0)
  --> ⊢ … = ∑ j ∈ range (ng (act c d)), ((if j < 20 then Gy a b j * Wt v c d j else 0) + if ju a b = j then if j < 20 then 0 else Wt v c d j else 0)
  · refine sc fun j hj => ?_
    --> j : ℕ;  hj : j ∈ range (ng (act c d))
    --> ⊢ Ga (act c d) j a b * ∑ k ∈ range (ng (act c d)), Wm (act c d) j k * … = … + …
    trans Ga (act c d) j a b*Wt v c d j
    --> ⊢ … = Ga (act c d) j a b * Wt v c d j
    · rw [Wt,if_pos q]; /-> ⊢ … = Ga (act c d) j a b * ∑ k ∈ range (ng (act c d)), Wm (act c d) j k * Tt v c d k -/ exact congrArg _ (sc fun k hk => by rw [Tte q s hk])
    --> ⊢ Ga (act c d) j a b * Wt v c d j = …
    by_cases n : j<20
    --> n : j < 20
    · simp [n,Ga,Gy,e]
    --> n : ¬j < 20
    · simp [n,(u j hj).resolve_left n,dl]
  --> ⊢ ∑ j ∈ range (ng (act c d)), ((if j < 20 then Gy a b j * Wt v c d j else 0) + if ju a b = j then if j < 20 then 0 else Wt v c d j else 0) = Y1 v a b c d
  rw [sum_add_distrib,sum_ite_eq,if_pos (mr w.1),sext w.2 fun j h => if_neg (by omega),Y1,sc fun j h => if_pos (rm h)]
lemma Hmx (v) {a b c d} (p : a<b) (q : b<c) (r : c<d) : Hm (xx v) a b c d=if INS a b c d then rr v a b c d else 0 := by
  unfold Hm al4 al6; split_ifs with h
  --> h : INS a b c d
  --> ⊢ H1 (xx v) a b c d - H1 (xx v) b a c d + H1 (xx v) c a b d - H1 (xx v) d a b c + (W2 (xx v) a b c d - W2 (xx v) a c b d + W2 (xx v) a d b c + W2 (xx v) b c a d - W2 (xx v) b d a c + W2 (xx v) c d a b) + rho * xx v a b c d = rr v a b c d
  · have i := insl h
    --> i : a < 215 ∧ b < 215 ∧ c < 215 ∧ d < 215
    rw [H1x,H1x,H1x,H1x,W2x,W2x,W2x,W2x,W2x,W2x,rr]
    --> ⊢ c < d
    all_goals first | omega | exact Eq.trans (congrArg cls (by omega)) h
  --> h : ¬INS a b c d
  --> ⊢ H1 (xx v) a b c d - H1 (xx v) b a c d + H1 (xx v) c a b d - H1 (xx v) d a b c + (W2 (xx v) a b c d - W2 (xx v) a c b d + W2 (xx v) a d b c + W2 (xx v) b c a d - W2 (xx v) b d a c + W2 (xx v) c d a b) + rho * xx v a b c d = 0
  · rw [H1z,H1z,H1z,H1z,W2z,W2z,W2z,W2z,W2z,W2z,xx,if_neg h]; /-> ⊢ 0 - 0 + 0 - 0 + (0 - 0 + 0 + 0 - 0 + 0) + rho * 0 = 0 -/ simp
    --> ⊢ ¬INS c d a b
    all_goals exact fun k => h (Eq.trans (congrArg cls (by omega)) k)
lemma Hr {L} (l : 215≤L) (x : T4) : dt L x (fun a b c d => et a*x a b c d)≤ dt L x (H1 x) := by
  rw [dH l]; unfold dt FS; refine sum_le_sum fun d _ => sum_le_sum fun c _ => sum_le_sum fun b _ => ?_
  --> d : ℕ;  x✝² : d ∈ range L;  c : ℕ;  x✝¹ : c ∈ range L;  b : ℕ;  x✝ : b ∈ range L
  --> ⊢ ∑ a ∈ range L, (fun a b c d => x a b c d * (fun a b c d => et a * x a b c d) a b c d) a b c d ≤ ∑ a ∈ range 215, ∑ p ∈ range 215, x a b c d * hh a p * x p b c d
  have := f_et.2.q fun a => x a b c d
  --> this : 0 ≤ QF 215 (fun a b => hh a b - et a * dl a b) fun a => x a b c d
  rw [qsub,qdg,sub_nonneg] at this; refine le_trans ?_ this
  --> this : ∑ i ∈ range 215, et i * x i b c d ^ 2 ≤ QF 215 hh fun a => x a b c d
  --> ⊢ … ≤ ∑ i ∈ range 215, et i * x i b c d ^ 2
  rw [←sum_range_add_sum_Ico _ l]
  --> ⊢ ∑ k ∈ range 215, … k b c d + ∑ k ∈ Ico 215 L, (fun a b c d => x a b c d * (fun a b c d => et a * x a b c d) a b c d) k b c d ≤ …
  refine add_le_of_le_of_nonpos (le_of_eq (by sr)) (sum_nonpos fun a h => ?_)
  --> a : ℕ;  h : a ∈ Ico 215 L
  --> ⊢ (fun a b c d => x a b c d * (fun a b c d => et a * x a b c d) a b c d) a b c d ≤ 0
  have := mem_Ico.1 h
  --> this : 215 ≤ a ∧ a < L
  simp only [et,min_eq_right (show 51≤ a by omega)]; /-> ⊢ x a b c d * (et0 51 * x a b c d) ≤ 0 -/ nlinarith [f_et.1,sq_nonneg (x a b c d)]
def Ax (x : T4) : T4 := fun a b c d => S[q:20,p:20] x p q c d*A4 a b p q
lemma Aqq {x} (c d) : S[b:20,a:20] x a b c d*Ax x a b c d=S[s:4] QF (ng s) (Am s) (tq (fun a b => x a b c d) s) := by
  have e (a b) : Ax x a b c d=S[s:4,j:ng s,k:ng s] Ga s j a b*Am s j k*S[q:20,p:20] Ga s k p q*x p q c d := by
    simp only [Ax,A4,A3,Gs,mul_sum]
    --> ⊢ ∑ x_1 ∈ range 20, ∑ x_2 ∈ range 20, ∑ x_3 ∈ range 4, ∑ x_4 ∈ range (ng x_3), ∑ i ∈ range (ng x_3), x x_2 x_1 c d * (Ga x_3 x_4 a b * (Am x_3 x_4 i * Ga x_3 i x_2 x_1)) = ∑ x_1 ∈ range 4, ∑ x_2 ∈ range (ng x_1), ∑ x_3 ∈ range (ng x_1), ∑ x_4 ∈ range 20, ∑ i ∈ range 20, Ga x_1 x_2 a b * Am x_1 x_2 x_3 * (Ga x_1 x_3 i x_4 * x i x_4 c d)
    iterate 3 (rw [rot3]; refine sc fun _ _ => ?_)
    --> x✝⁴ : x✝⁵ ∈ range 4;  x✝² : x✝³ ∈ range (ng x✝⁵);  x✝ : x✝¹ ∈ range (ng x✝⁵)
    --> ⊢ ∑ a_1 ∈ range 20, ∑ b_1 ∈ range 20, x b_1 a_1 c d * (Ga x✝⁵ x✝³ a b * (Am x✝⁵ x✝³ x✝¹ * Ga x✝⁵ x✝¹ b_1 a_1)) = ∑ x_1 ∈ range 20, ∑ i ∈ range 20, Ga x✝⁵ x✝³ a b * Am x✝⁵ x✝³ x✝¹ * (Ga x✝⁵ x✝¹ i x_1 * x i x_1 c d)
    sr
  obtain ⟨t,ht⟩ : ∃ t : ℕ → ℕ → ℝ,∀ s k,S[q:20,p:20] Ga s k p q*x p q c d=t s k := ⟨_,fun _ _ => rfl⟩
  have m {s j} (hs : s∈range 4) (hj : j∈range (ng s)) : msk s j*tq (fun a b => x a b c d) s j=msk s j*t s j := by
    unfold msk; split_ifs with h
    --> h : 20 ≤ j ∧ ja s j < 20 ∧ jb s j < 20  ⊢ ↑1 * tq (fun a b => x a b c d) s j = ↑1 * t s j
    · rw [tq,Gun hs hj (by omega),←ht]; /-> ⊢ ↑1 * (x (ja s j) (jb s j) c d - x (jb s j) (ja s j) c d) = ↑1 * ∑ q ∈ range 20, ∑ p ∈ range 20, Ga s j p q * x p q c d -/ simp [Ga,not_lt.2 h.1,dl,sub_mul,h.2.1,h.2.2]
    --> h : ¬(20 ≤ j ∧ ja s j < 20 ∧ jb s j < 20)  ⊢ ↑0 * tq (fun a b => x a b c d) s j = ↑0 * t s j
    · simp
  simp only [e,ht]; simp only [mul_sum,QF]
  --> ⊢ ∑ x_1 ∈ range 20, ∑ x_2 ∈ range 20, ∑ x_3 ∈ range 4, ∑ x_4 ∈ range (ng x_3), ∑ i ∈ range (ng x_3), x x_2 x_1 c d * (Ga x_3 x_4 x_2 x_1 * Am x_3 x_4 i * t x_3 i) = ∑ s ∈ range 4, ∑ i ∈ range (ng s), ∑ j ∈ range (ng s), tq (fun a b => x a b c d) s i * Am s i j * tq (fun a b => x a b c d) s j
  rw [rot3]; refine sc fun s hs => ?_
  --> s : ℕ;  hs : s ∈ range 4
  --> ⊢ ∑ a ∈ range 20, ∑ b ∈ range 20, ∑ x_1 ∈ range (ng s), ∑ i ∈ range (ng s), x b a c d * (Ga s x_1 b a * Am s x_1 i * t s i) = …
  rw [rot3]; refine sc fun j hj => ?_
  --> j : ℕ;  hj : j ∈ range (ng s)
  --> ⊢ ∑ a ∈ range 20, ∑ b ∈ range 20, ∑ i ∈ range (ng s), x b a c d * (Ga s j b a * Am s j i * t s i) = ∑ j_1 ∈ range (ng s), tq (fun a b => x a b c d) s j * Am s j j_1 * tq (fun a b => x a b c d) s j_1
  rw [rot3]; refine sc fun k hk => ?_
  --> k : ℕ;  hk : k ∈ range (ng s)
  --> ⊢ ∑ a ∈ range 20, ∑ b ∈ range 20, x b a c d * (Ga s j b a * Am s j k * t s k) = tq (fun a b => x a b c d) s j * Am s j k * tq (fun a b => x a b c d) s k
  trans (msk s j*t s j)*A0 s j k*(msk s k*t s k)
  --> ⊢ … = msk s j * t s j * A0 s j k * (msk s k * t s k)
  · rw [←ht s j,Am]; ds; /-> ⊢ ∑ a ∈ range 20, ∑ b ∈ range 20, x b a c d * (Ga s j b a * (msk s j * msk s k * A0 s j k) * t s k) = ∑ x_1 ∈ range 20, ∑ i ∈ range 20, msk s j * (Ga s j i x_1 * x i x_1 c d) * A0 s j k * (msk s k * t s k) -/ sr
  --> ⊢ msk s j * t s j * A0 s j k * (msk s k * t s k) = …
  rw [←m hs hj,←m hs hk,Am]; /-> ⊢ msk s j * tq (fun a b => x a b c d) s j * A0 s j k * (msk s k * tq (fun a b => x a b c d) s k) = tq (fun a b => x a b c d) s j * (msk s j * msk s k * A0 s j k) * tq (fun a b => x a b c d) s k -/ ring
lemma Dq {L x} (l : 215≤L) (h : AS x) (c d) : S[b:L,a:L] x a b c d*(d2 a b*x a b c d)=S[s:4,j:ng s] dj s j*tq (fun a b => x a b c d) s j^2 := by
  trans S[b:L,a:L] 2*x a b c d^2*d1 a b+S[b:L,a:L] 2*x b a c d^2*d1 b a
  --> ⊢ … = ∑ b ∈ range L, ∑ a ∈ range L, 2 * x a b c d ^ 2 * d1 a b + ∑ b ∈ range L, ∑ a ∈ range L, 2 * x b a c d ^ 2 * d1 b a
  · simp only [←sum_add_distrib]; /-> ⊢ … = ∑ x_1 ∈ range L, ∑ x_2 ∈ range L, (2 * x x_2 x_1 c d ^ 2 * d1 x_2 x_1 + 2 * x x_1 x_2 c d ^ 2 * d1 x_1 x_2) -/ exact sc fun b _ => sc fun a _ => by rw [d2,h.p a b]; /-> b : ℕ;  x✝¹ : b ∈ range L;  a : ℕ;  x✝ : a ∈ range L  ⊢ x a b c d * (2 * (d1 a b + d1 b a) * x a b c d) = 2 * x a b c d ^ 2 * d1 a b + 2 * (-x a b c d) ^ 2 * d1 b a -/ ring
  --> ⊢ ∑ b ∈ range L, ∑ a ∈ range L, 2 * x a b c d ^ 2 * d1 a b + ∑ b ∈ range L, ∑ a ∈ range L, 2 * x b a c d ^ 2 * d1 b a = …
  rw [sum_comm (f:=fun b a => 2*x b a c d^2*d1 b a),←two_mul]; simp only [d1,mul_sum]
  --> ⊢ ∑ x_1 ∈ range L, ∑ x_2 ∈ range L, ∑ x_3 ∈ range 4, ∑ i ∈ range (ng x_3), 2 * (2 * x x_2 x_1 c d ^ 2 * (dj x_3 i * (dl (ja x_3 i) x_2 * dl (jb x_3 i) x_1))) = …
  rw [rot3]; refine sc fun s hs => ?_
  --> s : ℕ;  hs : s ∈ range 4
  --> ⊢ ∑ a ∈ range L, ∑ b ∈ range L, ∑ i ∈ range (ng s), 2 * (2 * x b a c d ^ 2 * (dj s i * (dl (ja s i) b * dl (jb s i) a))) = …
  rw [rot3]; refine sc fun j hj => ?_
  --> j : ℕ;  hj : j ∈ range (ng s)
  --> ⊢ ∑ a ∈ range L, ∑ b ∈ range L, 2 * (2 * x b a c d ^ 2 * (dj s j * (dl (ja s j) b * dl (jb s j) a))) = …
  by_cases n : j<20
  --> n : j < 20
  · simp [dj,n]
  --> n : ¬j < 20
  have := f_un s hs j hj
  --> this : ja s j < 51 ∧ jb s j < 51 ∧ cls (Pla (ja s j) + Pla (jb s j)) = s
  rw [tqu h hs hj n]; simp [dl,show ja s j<L by omega,show jb s j<L by omega]; /-> ⊢ 2 * (2 * x (ja s j) (jb s j) c d ^ 2 * dj s j) = dj s j * (2 * x (ja s j) (jb s j) c d) ^ 2 -/ ring
lemma Wr {L x} (l : 215≤L) (h : AS x) : dt 20 x (Ax x)+dt L x (fun a b c d => d2 a b*x a b c d)≤ dt L x (W2 x) := by
  rw [dW l]; simp only [dt,FS,Aqq,Dq l h]
  --> ⊢ ∑ x_1 ∈ range 20, ∑ x_2 ∈ range 20, ∑ s ∈ range 4, QF (ng s) (Am s) (tq (fun a b => x a b x_2 x_1) s) + ∑ x_1 ∈ range L, ∑ x_2 ∈ range L, ∑ s ∈ range 4, ∑ j ∈ range (ng s), dj s j * tq (fun a b => x a b x_2 x_1) s j ^ 2 ≤ ∑ d ∈ range L, ∑ c ∈ range L, ∑ s ∈ range 4, ∑ j ∈ range (ng s), ∑ k ∈ range (ng s), tq (fun a b => x a b c d) s j * Wm s j k * tq (fun a b => x a b c d) s k
  have p (t : ℕ → ℕ → ℝ) : 0≤S[s:4] QF (ng s) (Am s) (t s) := sum_nonneg fun s hs => ((f_ro s hs).1.q fun j => msk s j*t s j).trans_eq (by simp only [QF,Am]; /-> t : ℕ → ℕ → ℝ;  s : ℕ;  hs : s ∈ range 4  ⊢ ∑ x ∈ range (ng s), ∑ x_1 ∈ range (ng s), msk s x * t s x * A0 s x x_1 * (msk s x_1 * t s x_1) = ∑ i ∈ range (ng s), ∑ j ∈ range (ng s), t s i * (msk s i * msk s j * A0 s i j) * t s j -/ sr)
  have u : range 20⊆range L := range_mono (by omega)
  refine (add_le_add ((sum_le_sum fun d _ => sum_le_sum_of_subset_of_nonneg u fun _ _ _ => p _).trans (sum_le_sum_of_subset_of_nonneg u fun _ _ _ => sum_nonneg fun _ _ => p _)) le_rfl).trans ?_
  --> ⊢ ∑ i ∈ range L, ∑ i_1 ∈ range L, ∑ s ∈ range 4, QF (ng s) (Am s) (tq (fun a b => x a b i_1 i) s) + … ≤ …
  iterate 2 (rw [←sum_add_distrib]; refine sum_le_sum fun _ _ => ?_)
  --> x✝² : x✝³ ∈ range L;  x✝ : x✝¹ ∈ range L
  --> ⊢ ∑ s ∈ range 4, QF (ng s) (Am s) (tq (fun a b => x a b x✝¹ x✝³) s) + ∑ s ∈ range 4, ∑ j ∈ range (ng s), dj s j * tq (fun a b => x a b x✝¹ x✝³) s j ^ 2 ≤ ∑ s ∈ range 4, ∑ j ∈ range (ng s), ∑ k ∈ range (ng s), tq (fun a b => x a b x✝¹ x✝³) s j * Wm s j k * tq (fun a b => x a b x✝¹ x✝³) s k
  rw [←sum_add_distrib]; refine sum_le_sum fun s hs => ?_
  --> s : ℕ;  hs : s ∈ range 4
  --> ⊢ QF (ng s) (Am s) (tq (fun a b => x a b x✝¹ x✝³) s) + ∑ j ∈ range (ng s), dj s j * tq (fun a b => x a b x✝¹ x✝³) s j ^ 2 ≤ ∑ j ∈ range (ng s), ∑ k ∈ range (ng s), tq (fun a b => x a b x✝¹ x✝³) s j * Wm s j k * tq (fun a b => x a b x✝¹ x✝³) s k
  generalize tq _ s=t
  --> t : ℕ → ℝ
  --> ⊢ QF (ng s) (Am s) t + ∑ j ∈ range (ng s), dj s j * t j ^ 2 ≤ ∑ j ∈ range (ng s), ∑ k ∈ range (ng s), t j * Wm s j k * t k
  have := (f_ro s hs).2.q t
  --> this : 0 ≤ QF (ng s) (fun j k => Wm s j k - Am s j k - dj s j * dl j k) t
  rw [qsub,qsub,qdg] at this; unfold QF at *; linarith
lemma dets {x : T4} (o : Od x) (y) : so 20 x y=S[n:nD] x (de n 0) (de n 1) (de n 2) (de n 3)*y (de n 0) (de n 1) (de n 2) (de n 3) := by
  trans SO 20 fun a b c d => S[n:nD] dl (de n 3) d*(dl (de n 2) c*(dl (de n 1) b*(dl (de n 0) a*(x a b c d*y a b c d))))
  --> ⊢ so 20 x y = SO 20 fun a b c d => ∑ n ∈ range nD, dl (de n 3) d * (dl (de n 2) c * (dl (de n 1) b * (dl (de n 0) a * (x a b c d * y a b c d))))
  · refine SOc fun a b c d p q r s => ?_
    --> a b c d : ℕ;  p : a < b;  q : b < c;  r : c < d;  s : d < 20  ⊢ x a b c d * y a b c d = …
    rcases f_dcnt d mo c mo b mo a mo with h|h
    --> h : par a * par b * par c * par d = 1
    · simp [o a b c d (by omega) (by omega) (by omega) s h]
    --> h : ∑ n ∈ range nD, dl (de n 3) d * (dl (de n 2) c * (dl (de n 1) b * dl (de n 0) a)) = 1
    · refine ((one_mul _).symm.trans (congrArg (·*_) h.symm)).trans ?_
      --> ⊢ (∑ n ∈ range nD, dl (de n 3) d * (dl (de n 2) c * (dl (de n 1) b * dl (de n 0) a))) * (x a b c d * y a b c d) = …
      ds; /-> ⊢ ∑ i ∈ range nD, dl (de i 3) d * (dl (de i 2) c * (dl (de i 1) b * dl (de i 0) a)) * (x a b c d * y a b c d) = … -/ sr
  --> ⊢ (SO 20 fun a b c d => ∑ n ∈ range nD, dl (de n 3) d * (dl (de n 2) c * (dl (de n 1) b * (dl (de n 0) a * (x a b c d * y a b c d))))) = …
  simp only [SO,sum_comm (t:=range nD)]; refine sc fun n h => ?_
  --> n : ℕ;  h : n ∈ range nD
  --> ⊢ ∑ x_1 ∈ range 20, ∑ x_2 ∈ range x_1, ∑ x_3 ∈ range x_2, ∑ x_4 ∈ range x_3, dl (de n 3) x_1 * (dl (de n 2) x_2 * (dl (de n 1) x_3 * (dl (de n 0) x_4 * (x x_4 x_3 x_2 x_1 * y x_4 x_3 x_2 x_1)))) = …
  obtain ⟨p,q,r,s⟩ := f_det n h
  --> p : de n 0 < de n 1;  q : de n 1 < de n 2;  r : de n 2 < de n 3;  s : de n 3 < 20
  simp only [←mul_sum]; have e {n k : ℕ} (f : ℕ → ℝ) (h : k<n) : S[i:n] dl k i*f i=f k := (by simp [dl,h])
  --> ⊢ ∑ x_1 ∈ range 20, dl (de n 3) x_1 * ∑ i ∈ range x_1, dl (de n 2) i * ∑ i_1 ∈ range i, dl (de n 1) i_1 * ∑ i_2 ∈ range i_1, dl (de n 0) i_2 * (x i_2 i_1 i x_1 * y i_2 i_1 i x_1) = …
  rw [e _ s,e _ r,e _ q,e _ p]
lemma Ad {x} (h : AS x) : dt 20 x (Ax x)=8*so 20 x fun a b c d => so 20 x fun p q r s => A7 p q r s a b c d := by
  rw [h.s6 20 _ (fun a b c d => by simp [Ax,A4,Gs,Gan _ _ a b]) (fun a b c d => by simp [Ax,h.r _ _ c d])]
  --> ⊢ 4 * so 20 x (al6 (Ax x)) = 8 * so 20 x fun a b c d => so 20 x fun p q r s => A7 p q r s a b c d
  have e (a b c d) (u : c<20) (v : d<20) : Ax x a b c d=2*so 20 x fun p q r s => A6 p q r s a b c d := by
    have n (p q) : A4 a b q p= -A4 a b p q := by simp [A4,A3,Gs,Gan _ _ p q]
    have k : _=4*so 20 x fun p q r s => A6 p q r s a b c d := h.s6 20 (A5 a b c d) (fun p q r s => by simp only [A5,n p q]; split_ifs <;> ring) (fun p q r s => by simp [A5,and_comm])
    --> k : dt 20 x (A5 a b c d) = 4 * so 20 x fun p q r s => A6 p q r s a b c d
    have : dt 20 x (A5 a b c d)=2*Ax x a b c d := by
      simp [dt,FS,A5,mul_sub,ite_and,u,v,Ax,h.r _ _ c d,two_mul]
    linarith
  trans 4*SO 20 fun a b c d => 2*(x a b c d*so 20 x fun p q r s => A7 p q r s a b c d)
  --> ⊢ 4 * so 20 x (al6 (Ax x)) = 4 * SO 20 fun a b c d => 2 * (x a b c d * …)
  · refine congrArg _ (SOc fun a b c d p q r s => ?_)
    --> a b c d : ℕ;  p : a < b;  q : b < c;  r : c < d;  s : d < 20
    --> ⊢ x a b c d * al6 (Ax x) a b c d = 2 * (x a b c d * so 20 x fun p q r s => A7 p q r s a b c d)
    simp (disch:=omega) only [al6,e]
    --> ⊢ x a b c d * ((((((2 * so 20 x fun p q r s => A6 p q r s a b c d) - 2 * so 20 x fun p q r s => A6 p q r s a c b d) + 2 * so 20 x fun p q r s => A6 p q r s a d b c) + 2 * so 20 x fun p q r s => A6 p q r s b c a d) - 2 * so 20 x fun p q r s => A6 p q r s b d a c) + 2 * so 20 x fun p q r s => A6 p q r s c d a b) = …
    simp only [A7,so,SO,mul_add,mul_sub,sum_add_distrib,sum_sub_distrib]; ring
  --> ⊢ (4 * SO 20 fun a b c d => 2 * (x a b c d * …)) = 8 * so 20 x fun a b c d => so 20 x fun p q r s => A7 p q r s a b c d
  rw [so]; simp only [SO,←mul_sum]; /-> ⊢ 4 * (2 * ∑ i ∈ range 20, ∑ i_1 ∈ range i, ∑ i_2 ∈ range i_1, ∑ i_3 ∈ range i_2, x i_3 i_2 i_1 i * so 20 x fun p q r s => A7 p q r s i_3 i_2 i_1 i) = 8 * ∑ x_1 ∈ range 20, ∑ x_2 ∈ range x_1, ∑ x_3 ∈ range x_2, ∑ x_4 ∈ range x_3, x x_4 x_3 x_2 x_1 * so 20 x fun p q r s => A7 p q r s x_4 x_3 x_2 x_1 -/ ring
lemma d2s (a b) : d2 a b=d2 b a := by unfold d2; /-> ⊢ 2 * (d1 a b + d1 b a) = 2 * (d1 b a + d1 a b) -/ ring
lemma d2m (a b) : d2 (min a 51) (min b 51)=d2 a b := by
  have e (a b) : d1 (min a 51) (min b 51)=d1 a b := sc fun s hs => sc fun j hj => by
    --> s : ℕ;  hs : s ∈ range 4;  j : ℕ;  hj : j ∈ range (ng s)
    --> ⊢ dj s j * (dl (ja s j) (min a 51) * dl (jb s j) (min b 51)) = dj s j * (dl (ja s j) a * dl (jb s j) b)
    have := f_un s hs j hj
    --> this : ja s j < 51 ∧ jb s j < 51 ∧ cls (Pla (ja s j) + Pla (jb s j)) = s
    simp only [dl,show ja s j=min a 51 ↔ ja s j=a by omega,show jb s j=min b 51 ↔ jb s j=b by omega]
  simp only [d2,e]
def Qo (L) (x y : T4) := SO L fun a b c d => (if INS a b c d then 0 else 1)*(x a b c d*y a b c d)
def pn (z) (x : T4) := S[n:nD] x (de n 0) (de n 1) (de n 2) (de n 3)*pen z n
lemma rough {L x} (l : 215≤L) (h : AS x) (o : Od x) (z : ∀ i<2,pn i x=0) : 0≤ so L x (Hm x)+lam*Qo L x x := by
  have A := h.ds L _ (HmA h); rw [dHm h,h.ds L x h] at A
  --> A : 4 * dt L x (H1 x) + 6 * dt L x (W2 x) + rho * (24 * so L x x) = 24 * so L x (Hm x)
  have B := h.d4 L fun a b c d => et a*x a b c d
  --> B : dt L x (al4 fun a b c d => et a * x a b c d) = 4 * dt L x fun a b c d => et a * x a b c d
  rw [h.ds L _ (as4 (fun a b c d => by rw [h.q a b c]; ring) (fun a b c d => by rw [h.r a b c d]; ring))] at B
  --> B : 24 * so L x (al4 fun a b c d => et a * x a b c d) = 4 * dt L x fun a b c d => et a * x a b c d
  have C := h.s6 L (fun a b c d => d2 a b*x a b c d) (fun a b c d => by rw [h.p a b,d2s]; ring) (fun a b c d => by rw [h.r a b c d]; /-> a b c d : ℕ  ⊢ d2 a b * -x a b c d = -(d2 a b * x a b c d) -/ ring)
  --> C : (dt L x fun a b c d => d2 a b * x a b c d) = 4 * so L x (al6 fun a b c d => d2 a b * x a b c d)
  let y : T4 := fun a b c d => (dg4 a b c d+sh a b c d)*x a b c d
  have D : so L x y=so L x (al4 fun a b c d => et a*x a b c d)+so L x (al6 fun a b c d => d2 a b*x a b c d)+rho*so L x x+lam*Qo L x x := by
    simp only [so,Qo,SO,mul_sum,←sum_add_distrib]
    refine sc fun d _ => sc fun c _ => sc fun b _ => sc fun a _ => ?_
    --> d : ℕ;  x✝³ : d ∈ range L;  c : ℕ;  x✝² : c ∈ range d;  b : ℕ;  x✝¹ : b ∈ range c;  a : ℕ
    --> x✝ : a ∈ range b
    --> ⊢ x a b c d * y a b c d = x a b c d * al4 (fun a b c d => et a * x a b c d) a b c d + x a b c d * al6 (fun a b c d => d2 a b * x a b c d) a b c d + rho * (x a b c d * x a b c d) + lam * ((if INS a b c d then 0 else 1) * (x a b c d * x a b c d))
    simp only [y,al4,al6,dg4,sh,INS]
    rw [h.q c a d b,h.q b a d c,h.q b a c d,h.p a b c d,h.p a b d c,h.p a c b d,h.p a c d b,h.p a d b c,h.r a c b d,h.q a b d c,h.q a b c d,h.r a b c d]
    split_ifs <;> ring
  have E : so 20 x y≤ so L x y := SOm (by omega) fun a b c d p q r s => by
    --> a b c d : ℕ;  p : a < b;  q : b < c;  r : c < d;  s : 20 ≤ d  ⊢ 0 ≤ x a b c d * y a b c d
    have k := (f_pt (min a 51) mo (min b 51) mo (min c 51) mo (min d 51) mo).resolve_left (by omega)
    --> k : 0 ≤ dg4 (min a 51) (min b 51) (min c 51) (min d 51) + rho
    have e (a) : et (min a 51)=et a := by simp [et]
    simp only [dg4,d2m,e] at k
    --> k : 0 ≤ et a + et b + et c + et d + d2 a b + d2 a c + d2 a d + d2 b c + d2 b d + d2 c d + rho
    have : 0≤ dg4 a b c d+sh a b c d := by unfold dg4 sh lam; /-> ⊢ 0 ≤ et a + et b + et c + et d + d2 a b + d2 a c + d2 a d + d2 b c + d2 b d + d2 c d + if cls (la a + la b + la c + la d) = 1 then rho else rho + 0.169249 -/ split_ifs <;> linarith only [k]
    exact (mul_nonneg this (sq_nonneg (x a b c d))).trans_eq (by simp only [y]; /-> ⊢ (dg4 a b c d + sh a b c d) * x a b c d ^ 2 = x a b c d * ((dg4 a b c d + sh a b c d) * x a b c d) -/ ring)
  have F := f_big.q fun n => x (de n 0) (de n 1) (de n 2) (de n 3)
  --> F : 0 ≤ QF nD (fun n m => 2 * A7 (de m 0) (de m 1) (de m 2) (de m 3) (de n 0) (de n 1) (de n 2) (de n 3) + (dg4 (de n 0) (de n 1) (de n 2) (de n 3) + sh (de n 0) (de n 1) (de n 2) (de n 3)) * dl n m + ∑ z ∈ range 2, pen z n * pen z m) fun n => x (de n 0) (de n 1) (de n 2) (de n 3)
  rw [qadd,qadd,qmul,qdg,qsq,sum_eq_zero (s:=range 2) (f:=fun z => (S[n:nD] x (de n 0) (de n 1) (de n 2) (de n 3)*pen z n)^2) fun i k => sq_eq_zero_iff.2 (z i (rm k))] at F
  --> F : 0 ≤ (2 * QF nD (fun n m => …) …) + ∑ i ∈ range nD, (dg4 (de i 0) (de i 1) (de i 2) (de i 3) + sh (de i 0) (de i 1) (de i 2) (de i 3)) * x (de i 0) (de i 1) (de i 2) (de i 3) ^ 2 + 0
  have G : 0≤2*(so 20 x fun a b c d => so 20 x fun p q r s => A7 p q r s a b c d)+so 20 x y := by
    refine F.trans_eq ?_
    --> ⊢ (2 * QF nD (fun n m => A7 (de m 0) (de m 1) (de m 2) (de m 3) (de n 0) (de n 1) (de n 2) (de n 3)) fun n => x (de n 0) (de n 1) (de n 2) (de n 3)) + ∑ i ∈ range nD, (dg4 (de i 0) (de i 1) (de i 2) (de i 3) + sh (de i 0) (de i 1) (de i 2) (de i 3)) * x (de i 0) (de i 1) (de i 2) (de i 3) ^ 2 + 0 = …
    simp only [dets o,add_zero,QF,y,mul_sum]; refine congrArg₂ _ ?_ ?_ <;> sr
  linarith only [A,B,C,D,E,G,Ad h,Wr l h,Hr l x]
def VA : Submodule ℝ T4 where
  carrier := {x | AS x ∧ Od x}
  zero_mem' := ⟨by constructor <;> simp,by simp [Od]⟩
  add_mem' h k := ⟨h.1.add k.1,fun a b c d p q r s t => by simp [h.2 a b c d p q r s t,k.2 a b c d p q r s t]⟩
  smul_mem' u x h := ⟨h.1.wt (w:=fun _ _ _ _ => u) (by simp),fun a b c d p q r s t => by simp [h.2 a b c d p q r s t]⟩
lemma SOi {L} (l : 215≤L) (f : T4) : SO L (fun a b c d => if INS a b c d then f a b c d else 0)=SO 215 fun a b c d => if INS a b c d then f a b c d else 0 :=
  sext l fun d h => sum_eq_zero fun c _ => sum_eq_zero fun b _ => sum_eq_zero fun a _ => if_neg fun k => by have := insl k; /-> this : a < 215 ∧ b < 215 ∧ c < 215 ∧ d < 215  ⊢ False -/ omega
lemma model {L x} (l : 215≤L) (h : AS x) (o : Od x) : 0≤4*(S[d:L,c:L,b:L] QF 215 hh fun a => x a b c d)+6*(S[d:L,c:L] wq fun a b => x a b c d)+(rho+lam)*dt L x x := by
  let k (x y : VA) := so L x.1 (Hm y.1)+lam*Qo L x.1 y.1
  have ks (x y) : k x y=k y x := by simp only [k,Hms l x.2.1 y.2.1,Qo,mul_comm (x.1 _ _ _ _)]
  have ka (x y z) : k (x+y) z=k x z+k y z := by simp only [k,so,Qo,SO,Submodule.coe_add,Pi.add_apply,add_mul,mul_add,sum_add_distrib]; ring
  have km (r : ℝ) (x z) : k (r • x) z=r*k x z := by simp only [k,so,Qo,SO,Submodule.coe_smul,Pi.smul_apply,smul_eq_mul,mul_sum,←sum_add_distrib]; sr
  let K := LinearMap.mk₂ ℝ k ka km (fun x y z => by rw [ks,ka,ks y,ks z]) (fun r x y => by rw [ks,km,ks]; /-> h : AS x✝;  o : Od x✝;  r : ℝ;  x y : ↥VA  ⊢ r * k x y = r • k x y -/ rfl)
  let X (v) : VA := ⟨xx v,xxA v,fun a b c d p q r s t => if_neg ((f_pin a mo b mo c mo d mo).resolve_right (by linarith))⟩
  have kx (f : VA) (v) : K f (X v)=SO L fun a b c d => if INS a b c d then f.1 a b c d*rr v a b c d else 0 := by
    have : Qo L f.1 (xx v)=0 := by
      unfold Qo SO; iterate 4 refine sum_eq_zero fun _ _ => ?_
      --> x✝⁶ : x✝⁷ ∈ range L;  x✝⁴ : x✝⁵ ∈ range x✝⁷;  x✝² : x✝³ ∈ range x✝⁵;  x✝ : x✝¹ ∈ range x✝³
      --> ⊢ (fun a b c d => (if INS a b c d then 0 else 1) * (↑f a b c d * xx v a b c d)) x✝¹ x✝³ x✝⁵ x✝⁷ = 0
      simp only [xx,INS]; /-> ⊢ (if cls (la x✝¹ + la x✝³ + la x✝⁵ + la x✝⁷) = 1 then 0 else 1) * (↑f x✝¹ x✝³ x✝⁵ x✝⁷ * if cls (la x✝¹ + la x✝³ + la x✝⁵ + la x✝⁷) = 1 then xr v x✝¹ x✝³ x✝⁵ x✝⁷ else 0) = 0 -/ split_ifs <;> simp
    show so L f.1 (Hm (xx v))+lam*Qo L f.1 (xx v)=_
    --> ⊢ so L (↑f) (Hm (xx v)) + lam * Qo L (↑f) (xx v) = …
    rw [this,mul_zero,add_zero]; /-> ⊢ so L (↑f) (Hm (xx v)) = SO L fun a b c d => if INS a b c d then ↑f a b c d * rr v a b c d else 0 -/ exact SOc fun a b c d p q r _ => by rw [Hmx v p q r,mul_ite,mul_zero]
  have lk (u v) : LK u v=K (X u) (X v) := by
    rw [kx,SOi l]; unfold LK SO
    --> ⊢ (∑ d ∈ range 215, ∑ c ∈ range d, ∑ b ∈ range c, ∑ a ∈ range b, if cls (la a + la b + la c + la d) = 1 then if xx u a b c d = 0 then 0 else xx u a b c d * rr v a b c d else 0) = ∑ d ∈ range 215, ∑ c ∈ range d, ∑ b ∈ range c, ∑ a ∈ range b, (fun a b c d => if INS a b c d then ↑(X u) a b c d * rr v a b c d else 0) a b c d
    iterate 4 refine sc fun _ _ => ?_
    --> x✝⁶ : x✝⁷ ∈ range 215;  x✝⁴ : x✝⁵ ∈ range x✝⁷;  x✝² : x✝³ ∈ range x✝⁵;  x✝ : x✝¹ ∈ range x✝³
    --> ⊢ (if cls (la x✝¹ + la x✝³ + la x✝⁵ + la x✝⁷) = 1 then if xx u x✝¹ x✝³ x✝⁵ x✝⁷ = 0 then 0 else xx u x✝¹ x✝³ x✝⁵ x✝⁷ * rr v x✝¹ x✝³ x✝⁵ x✝⁷ else 0) = … x✝¹ x✝³ x✝⁵ x✝⁷
    simp only [X,INS]; /-> ⊢ … = if cls (la x✝¹ + la x✝³ + la x✝⁵ + la x✝⁷) = 1 then xx u x✝¹ x✝³ x✝⁵ x✝⁷ * rr v x✝¹ x✝³ x✝⁵ x✝⁷ else 0 -/ split_ifs with a b <;> first | rfl | rw [b,zero_mul]
  obtain ⟨n0,n1,P⟩ := f_l2
  --> n0 : 0 < nu 0;  n1 : 0 < nu 1
  --> P : psd 2 fun u v => (lam * nu u ^ 2 - (if u = 0 then 1.1 else 11) * LR u) * dl u v - (mu u * LK u v + mu v * LK v u - mu u * mu v * LS u v)
  have S := step K ks 2 (fun u => by
    --> u : Fin (2 + 1) → ↥VA  ⊢ ∃ c, c ≠ 0 ∧ 0 ≤ (K (∑ i, c i • u i)) (∑ i, c i • u i)
    let M : Matrix (Fin 2) (Fin 3) ℝ := Matrix.of fun z i => pn z (u i).1
    obtain ⟨c,m,n⟩ := Submodule.exists_mem_ne_zero_of_ne_bot (LinearMap.ker_ne_bot_of_finrank_lt (f:=M.mulVecLin) (by simp))
    --> c : Fin 3 → ℝ;  m : c ∈ M.mulVecLin.ker;  n : c ≠ 0
    refine ⟨c,n,rough l (∑ i,c i • u i).2.1 (∑ i,c i • u i).2.2 fun z hz => ?_⟩
    --> z : ℕ;  hz : z < 2  ⊢ pn z ↑(∑ i, c i • u i) = 0
    have : ∑ i,pn z (u i).1*c i=0 := congrFun (LinearMap.mem_ker.1 m) ⟨z,hz⟩
    rw [←this]; simp only [pn,Submodule.coe_sum,Finset.sum_apply,Submodule.coe_smul,Pi.smul_apply,smul_eq_mul,sum_mul]; rw [sum_comm]; /-> ⊢ ∑ y, ∑ x ∈ range nD, c y * ↑(u y) (de x 0) (de x 1) (de x 2) (de x 3) * pen z x = ∑ i, ∑ i_1 ∈ range nD, ↑(u i) (de i_1 0) (de i_1 1) (de i_1 2) (de i_1 3) * pen z i_1 * c i -/ sr)
    X (fun i => nu i^2) (fun i h => by have := rm h; interval_cases i <;> positivity) (fun c => by
      --> c : ℕ → ℝ  ⊢ QF 2 (fun i j => (K (X i)) (X j)) c + ∑ i ∈ range 2, nu i ^ 2 * c i ^ 2 ≤ 0
      have := f_l1.q c
      --> this : 0 ≤ QF 2 (fun u v => -LK u v - nu u ^ 2 * dl u v) c
      simp [QF,sum_range_succ,dl,lk] at this ⊢; linarith) ⟨x,h,o⟩
  --> S : 0 ≤ (K ⟨x, ⋯⟩) ⟨x, ⋯⟩ + ∑ i ∈ range 2, (K ⟨x, ⋯⟩) (X i) ^ 2 / nu i ^ 2
  obtain ⟨c,hc⟩ : ∃ c : ℕ → ℝ,∀ i,c i=K ⟨x,h,o⟩ (X i)/nu i^2 := ⟨_,fun _ => rfl⟩
  have e (i) (p : 0<nu i) : K ⟨x,h,o⟩ (X i)=c i*nu i^2 := by rw [hc]; /-> ⊢ (K ⟨x, ⋯⟩) (X i) = (K ⟨x, ⋯⟩) (X i) / nu i ^ 2 * nu i ^ 2 -/ field_simp
  have Q : 2*lam*(c 0*K ⟨x,h,o⟩ (X 0)+c 1*K ⟨x,h,o⟩ (X 1))≤ lam^2*(so L x x-Qo L x x)+1.1*c 0^2*LR 0+11*c 1^2*LR 1+QF 2 (fun u v => mu u*LK u v+mu v*LK v u-mu u*mu v*LS u v) c := by
    have a (v) : LR v=_ := (SOi l fun a b c d => sqr (rr v a b c d-mu v*xx v a b c d)).symm
    --> a : ∀ (v : ℕ), LR v = SO L fun a b c d => if INS a b c d then sqr (rr v a b c d - mu v * xx v a b c d) else 0
    have b (u v) : LS u v=_ := (SOi l fun a b c d => xx u a b c d*xx v a b c d).symm
    --> b : ∀ (u v : ℕ), LS u v = SO L fun a b c d => if INS a b c d then xx u a b c d * xx v a b c d else 0
    simp only [QF,sum_range_succ,sum_range_zero,zero_add,a,b,lk,kx]
    simp only [so,Qo,SO,mul_sum,←sum_add_distrib,←sum_sub_distrib,X,sqr]; simp only [sum_mul,mul_sum,←sum_add_distrib,←sum_sub_distrib]
    refine sum_le_sum fun d _ => sum_le_sum fun e _ => sum_le_sum fun b _ => sum_le_sum fun a _ => ?_
    --> d : ℕ;  x✝³ : d ∈ range L;  e : ℕ;  x✝² : e ∈ range d;  b : ℕ;  x✝¹ : b ∈ range e;  a : ℕ
    --> x✝ : a ∈ range b  ⊢ (long)
    split_ifs
    --> h✝ : INS a b e d  ⊢ (long)
    · linarith only [sq_nonneg (lam*x a b e d-c 0*rr 0 a b e d-c 1*rr 1 a b e d),sq_nonneg (c 0*(rr 0 a b e d-mu 0*xx 0 a b e d)-10*c 1*(rr 1 a b e d-mu 1*xx 1 a b e d))]
    --> h✝ : ¬INS a b e d
    --> ⊢ 2 * lam * (c 0 * 0 + c 1 * 0) ≤ lam ^ 2 * (x a b e d * x a b e d - 1 * (x a b e d * x a b e d)) + 1.1 * c 0 ^ 2 * 0 + 11 * c 1 ^ 2 * 0 + (c 0 * (mu 0 * 0 + mu 0 * 0 - mu 0 * mu 0 * 0) * c 0 + c 0 * (mu 0 * 0 + mu 1 * 0 - mu 0 * mu 1 * 0) * c 1 + (c 1 * (mu 1 * 0 + mu 0 * 0 - mu 1 * mu 0 * 0) * c 0 + c 1 * (mu 1 * 0 + mu 1 * 0 - mu 1 * mu 1 * 0) * c 1))
    · simp
  have P := P.q c
  --> P : 0 ≤ QF 2 (fun u v => …) c
  have g (i) (p : 0<nu i) : (c i*nu i^2)^2/nu i^2=c i^2*nu i^2 := by field_simp
  rw [qsub,qdg] at P
  --> P : 0 ≤ ∑ i ∈ range 2, (lam * nu i ^ 2 - (if i = 0 then 1.1 else 11) * LR i) * c i ^ 2 - QF 2 (fun u v => mu u * LK u v + mu v * LK v u - mu u * mu v * LS u v) c
  simp only [sum_range_succ,sum_range_zero,e 0 n0,e 1 n1,g 0 n0,g 1 n1,if_true,one_ne_zero,if_false] at P S Q
  --> P : 0 ≤ 0 + (lam * nu 0 ^ 2 - 1.1 * LR 0) * c 0 ^ 2 + (lam * nu 1 ^ 2 - 11 * LR 1) * c 1 ^ 2 - …
  --> S : 0 ≤ (K ⟨x, ⋯⟩) ⟨x, ⋯⟩ + (0 + c 0 ^ 2 * nu 0 ^ 2 + c 1 ^ 2 * nu 1 ^ 2)
  --> Q : 2 * lam * (c 0 * (c 0 * nu 0 ^ 2) + c 1 * (c 1 * nu 1 ^ 2)) ≤ …
  change 0≤ so L x (Hm x)+lam*Qo L x x+_ at S
  --> S : 0 ≤ so L x (Hm x) + lam * Qo L x x + (0 + c 0 ^ 2 * nu 0 ^ 2 + c 1 ^ 2 * nu 1 ^ 2)
  have A := h.ds L _ (HmA h); rw [dHm h,dH l,dW l] at A
  --> A : 4 * ∑ d ∈ range L, ∑ c ∈ range L, ∑ b ∈ range L, ∑ a ∈ range 215, ∑ p ∈ range 215, x a b c d * hh a p * x p b c d + 6 * ∑ d ∈ range L, ∑ c ∈ range L, ∑ s ∈ range 4, ∑ j ∈ range (ng s), ∑ k ∈ range (ng s), tq (fun a b => x a b c d) s j * Wm s j k * tq (fun a b => x a b c d) s k + rho * dt L x x = 24 * so L x (Hm x)
  rw [h.ds L x h] at A ⊢
  --> A : … + rho * (24 * so L x x) = 24 * so L x (Hm x)  ⊢ 0 ≤ … + (rho + lam) * (24 * so L x x)
  simp only [wq,QF,lam] at P S Q ⊢
  --> S : 0 ≤ so L x (Hm x) + 0.169249 * Qo L x x + (0 + c 0 ^ 2 * nu 0 ^ 2 + c 1 ^ 2 * nu 1 ^ 2)
  --> P : 0 ≤ 0 + (0.169249 * nu 0 ^ 2 - 1.1 * LR 0) * c 0 ^ 2 + (0.169249 * nu 1 ^ 2 - 11 * LR 1) * c 1 ^ 2 - ∑ x ∈ range 2, ∑ x_1 ∈ range 2, c x * (mu x * LK x x_1 + mu x_1 * LK x_1 x - mu x * mu x_1 * LS x x_1) * c x_1
  --> Q : 2 * 0.169249 * … ≤ 0.169249 ^ 2 * (so L x x - Qo L x x) + 1.1 * c 0 ^ 2 * LR 0 + 11 * c 1 ^ 2 * LR 1 + ∑ x ∈ range 2, ∑ x_1 ∈ range 2, c x * (mu x * LK x x_1 + mu x_1 * LK x_1 x - mu x * mu x_1 * LS x x_1) * c x_1
  --> ⊢ 0 ≤ 4 * ∑ x_1 ∈ range L, ∑ x_2 ∈ range L, ∑ b ∈ range L, ∑ x_3 ∈ range 215, ∑ x_4 ∈ range 215, x x_3 b x_2 x_1 * hh x_3 x_4 * x x_4 b x_2 x_1 + 6 * ∑ d ∈ range L, ∑ c ∈ range L, ∑ s ∈ range 4, ∑ i ∈ range (ng s), ∑ j ∈ range (ng s), tq (fun a b => x a b c d) s i * Wm s i j * tq (fun a b => x a b c d) s j + (rho + 0.169249) * (24 * so L x x)
  linarith only [A,P,S,Q]
end

end
section

open MeasureTheory Real Finset Filter Topology Numerics
noncomputable section
section
variable {H : Type} [NormedAddCommGroup H] [InnerProductSpace ℝ H] [CompleteSpace H] [SecondCountableTopology H]
open scoped MatrixOrder in
lemma psq {n M} (h : psd n M) (s : ∀ i j,M i j=M j i) : ∃ B : Fin n → Fin n → ℝ,∀ c,QF n M c=∑ k,(∑ i,B k i*c i)^2 := by
  have p : (Matrix.of fun i j : Fin n => M i j).PosSemidef := by
    refine .of_dotProduct_mulVec_nonneg (by ext i j; simp [s j i]) fun x => ?_
    --> x : Fin n → ℝ  ⊢ 0 ≤ star x ⬝ᵥ (Matrix.of fun i j => M ↑i ↑j).mulVec x
    simpa [sum_range,dotProduct,Matrix.mulVec,mul_sum,mul_assoc] using h fun i => if k : i<n then x ⟨i,k⟩ else 0
  obtain ⟨B,e⟩ := CStarAlgebra.nonneg_iff_eq_star_mul_self.1 p.nonneg
  --> B : Matrix (Fin n) (Fin n) ℝ;  e : (Matrix.of fun i j => M ↑i ↑j) = star B * B
  have e (i j : Fin n) : M i j=∑ k,B k i*B k j := congrFun₂ e i j
  refine ⟨B,fun c => ?_⟩
  --> c : ℕ → ℝ
  simp only [QF,sum_range,e,sq]; ds; rw [rot3]; /-> ⊢ ∑ c_1, ∑ a, ∑ b, c ↑a * (B c_1 a * B c_1 b) * c ↑b = ∑ x, ∑ x_1, ∑ i, B x i * c ↑i * (B x x_1 * c ↑x_1) -/ sr
lemma frame (n) (v : ℕ → H) (h : psd n fun a b => dl a b-⟪v a,v b⟫) : ∃ φ : ℕ → H,(∀ a<n,φ a=v a) ∧ ∀ f,HasSum (fun a => ⟪f,φ a⟫^2) ⟪f,f⟫ := by
  obtain ⟨B,e⟩ := psq h fun i j => by simp only [icm (v i),dl,eq_comm]
  --> B : Fin n → Fin n → ℝ
  --> e : ∀ (c : ℕ → ℝ), QF n (fun a b => dl a b - ⟪v a,v b⟫) c = ∑ k, (∑ i, B k i * c ↑i) ^ 2
  obtain ⟨w,b,-⟩ := exists_hilbertBasis ℝ H
  --> w : Set H;  b : HilbertBasis ↑w ℝ H
  have : Countable w := Pairwise.countable_of_isOpen_disjoint (s:=fun i => Metric.ball (b i) (1/2)) (fun i j k => Metric.ball_disjoint_ball (by
    --> i j : ↑w;  k : i ≠ j  ⊢ 1 / 2 + 1 / 2 ≤ dist (b i) (b j)
    have := norm_sub_sq_real (b i) (b j)
    --> this : ‖b i - b j‖ ^ 2 = ‖b i‖ ^ 2 - 2 * ⟪b i,b j⟫ + ‖b j‖ ^ 2
    rw [b.orthonormal.1,b.orthonormal.1,b.orthonormal.2 k] at this
    --> this : ‖b i - b j‖ ^ 2 = 1 ^ 2 - 2 * 0 + 1 ^ 2
    rw [dist_eq_norm]; nlinarith [norm_nonneg (b i-b j)])) (fun _ => Metric.isOpen_ball) fun _ => by simp
  let u : w⊕Fin n → H := Sum.elim (fun i => b i-lc n (fun a => ⟪v a,b i⟫) v) fun k => ∑ i,B k i • v i
  have U (f) : HasSum (fun i => ⟪f,u i⟫^2) (⟪f,f⟫-S[a:n] ⟪f,v a⟫^2) := by
    let g := f-lc n (fun a => ⟪f,v a⟫) v
    have A : HasSum (fun i => ⟪f,u (.inl i)⟫^2) ⟪g,g⟫ := (b.hasSum_inner_mul_inner g g).congr_fun fun i => by
      --> i : ↑w  ⊢ ⟪f,u (Sum.inl i)⟫ ^ 2 = ⟪g,b i⟫ * ⟪b i,g⟫
      rw [icm (b i),←sq]; /-> ⊢ ⟪f,u (Sum.inl i)⟫ ^ 2 = ⟪g,b i⟫ ^ 2 -/ simp only [u,g,Sum.elim_inl,inner_sub_left,inner_sub_right,lcl,lcr,mul_comm]
    have C : HasSum (fun i => ⟪f,u (.inr i)⟫^2) (QF n (fun a b => dl a b-⟪v a,v b⟫) fun a => ⟪f,v a⟫) := by
      rw [e]; simp only [u,Sum.elim_inr,inner_sum,inner_smul_right]; /-> ⊢ HasSum (fun i => (∑ x, B i x * ⟪f,v ↑x⟫) ^ 2) (∑ k, (∑ i, B k i * ⟪f,v ↑i⟫) ^ 2) -/ exact hasSum_fintype _
    refine (congrArg (HasSum _ ·) ?_).mp (HasSum.sum (f:=fun i => ⟪f,u i⟫^2) A C)
    --> ⊢ (⟪g,g⟫ + QF n (fun a b => dl a b - ⟪v a,v b⟫) fun a => ⟪f,v a⟫) = ⟪f,f⟫ - ∑ a ∈ range n, ⟪f,v a⟫ ^ 2
    simp only [g,inner_sub_left,inner_sub_right]; rw [qsub,qdl,lcq,lcl,lcr]; simp only [icm _ f,sq]; /-> ⊢ ⟪f,f⟫ - ∑ x ∈ range n, ⟪f,v x⟫ * ⟪f,v x⟫ - (∑ x ∈ range n, ⟪f,v x⟫ * ⟪f,v x⟫ - QF n (fun i j => ⟪v i,v j⟫) fun a => ⟪f,v a⟫) + (∑ x ∈ range n, ⟪f,v x⟫ * ⟪f,v x⟫ - QF n (fun i j => ⟪v i,v j⟫) fun a => ⟪f,v a⟫) = ⟪f,f⟫ - ∑ x ∈ range n, ⟪f,v x⟫ * ⟪f,v x⟫ -/ ring
  obtain ⟨j,J⟩ := exists_injective_nat (w⊕Fin n)
  --> j : ↑w ⊕ Fin n → ℕ;  J : Function.Injective j
  refine ⟨fun a => if a<n then v a else Function.extend j u 0 (a-n),fun a h => if_pos h,fun f => ?_⟩
  --> f : H
  --> ⊢ HasSum (fun a => ⟪f,(fun a => if a < n then v a else Function.extend j u 0 (a - n)) a⟫ ^ 2) ⟪f,f⟫
  rw [←hasSum_nat_add_iff' n,sc (g:=fun a => ⟪f,v a⟫^2) fun a h => by simp [rm h],←J.hasSum_iff]
  --> ⊢ HasSum ((fun n_1 => ⟪f,… (n_1 + n)⟫ ^ 2) ∘ j) (⟪f,f⟫ - ∑ a ∈ range n, ⟪f,v a⟫ ^ 2)
  · simpa [Function.comp_def,J.extend_apply] using U f
  --> ⊢ ∀ x ∉ Set.range j, ⟪f,(fun a => if a < n then v a else Function.extend j u 0 (a - n)) (x + n)⟫ ^ 2 = 0
  · intro a h; /-> a : ℕ;  h : a ∉ Set.range j  ⊢ ⟪f,(fun a => if a < n then v a else Function.extend j u 0 (a - n)) (a + n)⟫ ^ 2 = 0 -/ simp [Function.extend_apply' _ _ _ h]
end
abbrev XN (n) := Fin n → Space
structure CC {α} [TopologicalSpace α] (f : α → ℝ) : Prop where
  c : Continuous f
  s : HasCompactSupport f
lemma CC.mul {α} [TopologicalSpace α] {f g : α → ℝ} (h : CC f) (k : CC g) : CC fun x => f x*g x := ⟨h.c.mul k.c,h.s.mul_right⟩
lemma CC.sq {α} [TopologicalSpace α] {f : α → ℝ} (h : CC f) : CC fun x => f x^2 := by simpa only [pow_two] using h.mul h
lemma CC.add {α} [TopologicalSpace α] {f g : α → ℝ} (h : CC f) (k : CC g) : CC (f+g) := ⟨h.c.add k.c,h.s.add k.s⟩
lemma CC.bi {f : Fn} (h : CC f) : BI f := ⟨h.c.integrable_of_hasCompactSupport h.s,h.c.bounded_above_of_compact_support h.s⟩
section
variable {n : ℕ}
lemma CC.i {f : XN n → ℝ} (h : CC f) : Integrable f := h.c.integrable_of_hasCompactSupport h.s
def cn (x : Space) (y : XN n) : XN (n+1) := Fin.cons x y
@[fun_prop] lemma cnc : Continuous fun z : Space×XN n => cn z.1 z.2 := Continuous.finCons (A:=fun _ => Space) continuous_fst continuous_snd
lemma CC.cp {α β} [TopologicalSpace α] [TopologicalSpace β] [T2Space α] {f : α → ℝ} (h : CC f) (g : β → α) (k : α → β) (e : ∀ x,k (g x)=x) (a : Continuous g := by fun_prop) (b : Continuous k := by fun_prop) : CC fun x => f (g x) :=
  ⟨h.c.comp a,h.s.comp_isClosedEmbedding (Function.LeftInverse.isClosedEmbedding e b a)⟩
variable {u v : XN (n+1) → ℝ}
lemma CC.sl (h : CC u) (y) : CC fun x => u (cn x y) := h.cp (cn · y) (· 0) fun _ => rfl
lemma cnm : MeasurePreserving fun z : Space×XN n => cn z.1 z.2 := by
  convert (volume_preserving_piFinSuccAbove (fun _ : Fin (n+1) => Space) 0).symm using 1
  --> ⊢ (fun z => cn z.1 z.2) = ⇑(MeasurableEquiv.piFinSuccAbove (fun x => Space) 0).symm
  funext z; /-> z : Space × XN n  ⊢ cn z.1 z.2 = (MeasurableEquiv.piFinSuccAbove (fun x => Space) 0).symm z -/ simp [cn,MeasurableEquiv.piFinSuccAbove,Fin.consEquiv]
lemma HI.sl {a} (h : HI u a) : HI (fun y => ∫ x,u (cn x y)) a := by
  have k := h.mp cnm
  --> k : HI (fun x => u (cn x.1 x.2)) a
  exact ⟨k.1.integral_prod_right,(integral_prod_symm _ k.1).symm.trans k.2⟩
lemma CC.co (h : CC u) (A : XN n → Space) (a : Continuous A) : Integrable fun x => u x/‖x 0-A (Fin.tail x)‖ := by
  have k := h.cp (fun z : XN n×Space => cn (z.2+A z.1) z.1) (fun x => (fun i => x i.succ,x 0-A fun i => x i.succ)) (by simp [cn])
  --> k : CC fun x => u (cn (x.2 + A x.1) x.1)
  have gc : Continuous fun z : XN n×Space => (ga 1 0 z.2)⁻¹ := Continuous.inv₀ (by unfold ga; fun_prop) fun _ => (gpos _ _ _).ne'
  obtain ⟨C,c⟩ := (k.c.mul gc).bounded_above_of_compact_support k.s.mul_right
  --> C : ℝ
  --> c : ∀ (x : XN n × Space), ‖((fun x => u (cn (x.2 + A x.1) x.1)) * fun z => (ga 1 0 z.2)⁻¹) x‖ ≤ C
  have K := IsCompact.image k.s continuous_fst
  --> K : IsCompact (Prod.fst '' tsupport fun x => u (cn (x.2 + A x.1) x.1))
  have i := ((integrable_indicator_iff K.measurableSet).2 (integrableOn_const (μ:=volume) (C:=C) K.measure_ne_top)).mul_prod (gBI one_pos 0).c0
  --> i : Integrable (fun z => (Prod.fst '' tsupport fun x => u (cn (x.2 + A x.1) x.1)).indicator (fun x => C) z.1 * (ga 1 0 z.2 / ‖z.2‖)) (volume.prod volume)
  have j : Integrable fun z : XN n×Space => u (cn (z.2+A z.1) z.1)/‖z.2‖ := by
    refine i.mono (k.c.measurable.div (by fun_prop)).aestronglyMeasurable (.of_forall fun z => ?_)
    --> z : XN n × Space
    --> ⊢ ‖u (cn (z.2 + A z.1) z.1) / ‖z.2‖‖ ≤ ‖(Prod.fst '' tsupport fun x => u (cn (x.2 + A x.1) x.1)).indicator (fun x => C) z.1 * (ga 1 0 z.2 / ‖z.2‖)‖
    by_cases e : u (cn (z.2+A z.1) z.1)=0
    --> e : u (cn (z.2 + A z.1) z.1) = 0
    · rw [e,zero_div,norm_zero]; /-> ⊢ 0 ≤ ‖(Prod.fst '' tsupport fun x => u (cn (x.2 + A x.1) x.1)).indicator (fun x => C) z.1 * (ga 1 0 z.2 / ‖z.2‖)‖ -/ exact norm_nonneg _
    --> e : ¬u (cn (z.2 + A z.1) z.1) = 0
    rw [Set.indicator_of_mem (Set.mem_image_of_mem Prod.fst (subset_tsupport (fun x : XN n × Space => u (cn (x.2+A x.1) x.1)) (a:=z) e)),←mul_div_assoc,norm_div,norm_div]
    --> ⊢ ‖u (cn (z.2 + A z.1) z.1)‖ / ‖‖z.2‖‖ ≤ ‖C * ga 1 0 z.2‖ / ‖‖z.2‖‖
    refine div_le_div_of_nonneg_right ?_ (norm_nonneg _)
    --> ⊢ ‖u (cn (z.2 + A z.1) z.1)‖ ≤ ‖C * ga 1 0 z.2‖
    have := (c z).trans (le_norm_self C)
    --> this : ‖((fun x => u (cn (x.2 + A x.1) x.1)) * fun z => (ga 1 0 z.2)⁻¹) z‖ ≤ ‖C‖
    rwa [Pi.mul_apply,norm_mul,norm_inv,mul_inv_le_iff₀ (norm_pos_iff.2 (gpos _ _ _).ne'),←norm_mul] at this
  have m : MeasurePreserving fun z : XN n×Space => (z.1,z.2-A z.1) := (MeasurePreserving.id volume).skew_product (g:=fun y x => x-A y) (continuous_snd.sub (a.comp continuous_fst)).measurable (.of_forall fun y => (measurePreserving_sub_right volume _).map_eq)
  refine (((j.hi.mp m).mp Measure.measurePreserving_swap).mp (volume_preserving_piFinSuccAbove (fun _ : Fin (n+1) => Space) 0)).1.cg fun x => ?_
  --> x : Fin (n + 1) → Space  ⊢ (long)
  simp [cn]
def ct (g : HH) (u : XN (n+1) → ℝ) (y : XN n) := ∫ x,u (cn x y)*g x
lemma cte (h : CC u) (g y) : ct g u y=⟪tl fun x => u (cn x y),g⟫ := by
  rw [inn]; /-> ⊢ ct g u y = ∫ (x : Space), ↑↑(tl fun x => u (cn x y)) x * ↑↑g x -/ exact integral_congr_ae ((tla (h.sl y).bi.l2).mono fun x e => by simp only [e])
lemma ctt {g} (h : MemLp g 2) (y) : ct (tl g) u y=∫ x,u (cn x y)*g x := integral_congr_ae ((tla h).mono fun x e => by simp only [e])
lemma CC.t (h : CC u) (g) : CC (ct g u) := by
  constructor
  --> ⊢ Continuous (ct g u)
  · rw [←continuousOn_univ]
    --> ⊢ ContinuousOn (ct g u) Set.univ
    exact continuousOn_integral_bilinear_of_locally_integrable_of_compact_support (ContinuousLinearMap.mul ℝ ℝ).flip (f:=fun y x => u (cn x y)) (IsCompact.image h.s (continuous_apply 0)) (h.c.comp (cnc.comp continuous_swap)).continuousOn (fun y x _ k => by_contra fun e => k ⟨cn x y,subset_tsupport _ e,rfl⟩) (((Lp.memLp g).locallyIntegrable (by simp)).integrableOn_isCompact (IsCompact.image h.s (continuous_apply 0)))
  --> ⊢ HasCompactSupport (ct g u)
  · refine .intro (IsCompact.image h.s (f:=fun x (i : Fin n) => x i.succ) (by fun_prop)) fun y k => ?_
    --> y : XN n;  k : y ∉ (fun x i => x i.succ) '' tsupport u  ⊢ ct g u y = 0
    have e (x) : u (cn x y)=0 := by_contra fun e => k ⟨cn x y,subset_tsupport _ e,rfl⟩
    simp [ct,e]
structure Par {ι : Type} (c : (XN n → ℝ) → ι → ℝ) (s : ℕ → Finset ι) : Prop where
  a : ∀ u v,CC u → CC v → ∀ i,c (u+v) i=c u i+c v i
  h : ∀ u,CC u → HasSum (fun i => c u i^2) (∫ x,u x^2)
  t : ∀ i,∀ᶠ L in atTop,i∈s L
lemma par0 : Par (n:=0) (fun u (_ : Unit) => u 0) fun _ => {()} := ⟨fun _ _ _ _ _ => rfl,fun u _ => by
  --> ⊢ HasSum (fun i => u 0 ^ 2) (∫ (x : XN 0), u x ^ 2)
  rw [icg (g:=fun _ => u 0^2) fun x => by rw [Subsingleton.elim x 0]]
  --> ⊢ HasSum (fun i => u 0 ^ 2) (∫ (x : XN 0), u 0 ^ 2)
  simpa [Measure.real,volume_pi] using hasSum_fintype fun _ : Unit => u 0^2,by simp⟩
lemma Par.up {ι c s} (p : @Par n ι c s) {φ : ℕ → HH} (F : ∀ f,HasSum (fun a => ⟪f,φ a⟫^2) ⟪f,f⟫) : Par (fun u (i : ι×ℕ) => c (ct (φ i.2) u) i.1) fun L => s L×ˢrange L := by
  refine ⟨fun u v h k i => ?_,fun u h => ?_,fun i => ((p.t i.1).and (eventually_gt_atTop i.2)).mono (by simp)⟩
  --> u v : XN (n + 1) → ℝ;  h : CC u;  k : CC v;  i : ι × ℕ
  --> ⊢ c (ct (φ i.2) (u + v)) i.1 = c (ct (φ i.2) u) i.1 + c (ct (φ i.2) v) i.1
  · rw [←p.a _ _ (h.t _) (k.t _)]; congr 1; funext y
    --> y : XN n  ⊢ ct (φ i.2) (u + v) y = (ct (φ i.2) u + ct (φ i.2) v) y
    simp only [ct,Pi.add_apply,add_mul]; /-> ⊢ ∫ (x : Space), u (cn x y) * ↑↑(φ i.2) x + v (cn x y) * ↑↑(φ i.2) x = (∫ (x : Space), u (cn x y) * ↑↑(φ i.2) x) + ∫ (x : Space), v (cn x y) * ↑↑(φ i.2) x -/ exact integral_add (l2i (h.sl y).bi.l2 (Lp.memLp _)) (l2i (k.sl y).bi.l2 (Lp.memLp _))
  --> u : XN (n + 1) → ℝ;  h : CC u
  --> ⊢ HasSum (fun i => c (ct (φ i.2) u) i.1 ^ 2) (∫ (x : XN (n + 1)), u x ^ 2)
  have A (y) : HasSum (fun a => ct (φ a) u y^2) (∫ x,u (cn x y)^2) := by
    have := F (tl fun x => u (cn x y))
    --> this : HasSum (fun a => ⟪tl fun x => u (cn x y),φ a⟫ ^ 2) ⟪tl fun x => u (cn x y),tl fun x => u (cn x y)⟫
    rw [tli (h.sl y).bi.l2 (h.sl y).bi.l2] at this
    --> this : HasSum (fun a => ⟪tl fun x => u (cn x y),φ a⟫ ^ 2) (ip (fun x => u (cn x y)) fun x => u (cn x y))
    simpa only [cte h,ip,sq] using this
  have I := h.sq.i.hi.sl
  --> I : HI (fun y => ∫ (x : Space), u (cn x y) ^ 2) (∫ (x : XN (n + 1)), u x ^ 2)
  have B := hasSum_integral_of_dominated_convergence (μ:=volume) (fun a y => ct (φ a) u y^2) (fun a => (h.t (φ a)).sq.i.1) (fun a => .of_forall (by simp)) (.of_forall fun y => (A y).summable) (I.1.cg fun y => (A y).tsum_eq.symm) (.of_forall A)
  --> B : HasSum (fun n_1 => ∫ (a : XN n), ct (φ n_1) u a ^ 2) (∫ (a : XN n) (x : Space), u (cn x a) ^ 2)
  rw [I.2] at B
  --> B : HasSum (fun n_1 => ∫ (a : XN n), ct (φ n_1) u a ^ 2) (∫ (x : XN (n + 1)), u x ^ 2)
  have C (a) := p.h _ (h.t (φ a))
  --> C : ∀ (a : ℕ), HasSum (fun i => c (ct (φ a) u) i ^ 2) (∫ (x : XN n), ct (φ a) u x ^ 2)
  have D : Summable fun i : ℕ×ι => c (ct (φ i.1) u) i.2^2 := (summable_prod_of_nonneg fun _ => sq_nonneg _).2 ⟨fun a => (C a).summable,B.summable.congr fun a => (C a).tsum_eq.symm⟩
  rw [B.unique (D.hasSum.prod_fiberwise C)]
  --> ⊢ HasSum (fun i => c (ct (φ i.2) u) i.1 ^ 2) (∑' (b : ℕ × ι), c (ct (φ b.1) u) b.2 ^ 2)
  exact (Equiv.prodComm ℕ ι).hasSum_iff.1 D.hasSum
lemma Par.lim {ι c s} (p : @Par n ι c s) {u v} (h : CC u) (k : CC v) : Tendsto (fun L => ∑ i∈s L,c u i*c v i) atTop (𝓝 (∫ x,u x*v x)) := by
  have A := (((p.h _ (h.add k)).sub (p.h _ h)).sub (p.h _ k)).mul_left (1/2)
  --> A : HasSum (fun i => 1 / 2 * (c (u + v) i ^ 2 - c u i ^ 2 - c v i ^ 2)) (1 / 2 * (((∫ (x : XN n), (u + v) x ^ 2) - ∫ (x : XN n), u x ^ 2) - ∫ (x : XN n), v x ^ 2))
  rw [((((h.add k).sq.i.hi.sub h.sq.i.hi).sub k.sq.i.hi).mul (1/2)).eq (h.mul k).i.hi fun x => by simp only [Pi.add_apply]; ring] at A
  --> A : HasSum (fun i => 1 / 2 * (c (u + v) i ^ 2 - c u i ^ 2 - c v i ^ 2)) (∫ (x : XN n), u x * v x)
  have B : HasSum (fun i => c u i*c v i) _ := A.congr_fun fun i => by rw [p.a _ _ h k]; /-> i : ι  ⊢ c u i * c v i = 1 / 2 * ((c u i + c v i) ^ 2 - c u i ^ 2 - c v i ^ 2) -/ ring
  --> B : HasSum (fun i => c u i * c v i) (∫ (x : XN n), u x * v x)
  exact Tendsto.comp (g:=fun t : Finset ι => ∑ i∈t,c u i*c v i) (f:=s) (y:=atTop) B (tendsto_atTop.2 fun t => (eventually_all_finset t).2 fun i _ => p.t i)
def RR (r : Space) : Space := !₂[-r 0,-r 2,-r 1]
def RI : Space ≃ₗᵢ[ℝ] Space where
  toFun := RR
  invFun := RR
  map_add' x y := by ext i; /-> i : Fin 3  ⊢ (RR (x + y)).ofLp i = (RR x + RR y).ofLp i -/ fin_cases i <;> simp [RR,add_comm]
  map_smul' x y := by ext i; /-> i : Fin 3  ⊢ (RR (x • y)).ofLp i = ((RingHom.id ℝ) x • RR y).ofLp i -/ fin_cases i <;> simp [RR]
  left_inv x := by ext i; /-> i : Fin 3  ⊢ (RR (RR x)).ofLp i = x.ofLp i -/ fin_cases i <;> simp [RR]
  right_inv x := by ext i; fin_cases i <;> simp [RR]
  norm_map' x := by
    --> ⊢ ‖{ toFun := RR, map_add' := ⋯, map_smul' := ⋯, invFun := RR, left_inv := ⋯, right_inv := ⋯ } x‖ = ‖x‖
    show ‖RR x‖=_
    --> ⊢ ‖RR x‖ = ‖x‖
    rw [←sq_eq_sq₀ (norm_nonneg _) (norm_nonneg _),nsq,nsq]; simp [RR]; /-> ⊢ x.ofLp 0 ^ 2 + x.ofLp 2 ^ 2 + x.ofLp 1 ^ 2 = x.ofLp 0 ^ 2 + x.ofLp 1 ^ 2 + x.ofLp 2 ^ 2 -/ ring
lemma cts {g s t} (m : MemLp g 2) (e : ∀ x,g (RR x)=s*g x) (h : HasSign RR t u) : HasSign RR (t*s) (ct (tl g) u) := fun y => by
  --> ⊢ ct (tl g) u (RR ∘ y) = t * s * ct (tl g) u y
  rw [ctt m,ctt m,←integral_const_mul,←RI.measurePreserving.integral_comp RI.toHomeomorph.measurableEmbedding]
  --> ⊢ ∫ (x : Space), u (cn (RI x) (RR ∘ y)) * g (RI x) ∂volume = ∫ (a : Space), t * s * (u (cn a y) * g a)
  refine icg fun x => ?_
  --> x : Space  ⊢ u (cn (RI x) (RR ∘ y)) * g (RI x) = t * s * (u (cn x y) * g x)
  show u (Fin.cons (RR x) _)*g (RR x)=_
  --> ⊢ u (Fin.cons (RR x) (RR ∘ y)) * g (RR x) = t * s * (u (cn x y) * g x)
  rw [←Fin.comp_cons,h,e,cn]; /-> ⊢ t * u (Fin.cons x y) * (s * g x) = t * s * (u (Fin.cons x y) * g x) -/ ring
end
def An {n} (u : XN n → ℝ) := ∀ i j,i≠j → ∀ x : XN n,u (x∘Equiv.swap i j)= -u x
lemma ctn {n} (u : XN (n+1) → ℝ) (g) : ct g (-u)= -ct g u := by funext y; /-> y : XN n  ⊢ ct g (-u) y = (-ct g u) y -/ simp [ct,integral_neg]
lemma An.t {n} {u : XN (n+1) → ℝ} (h : An u) (g) : An (ct g u) := fun i j k y => by
  --> ⊢ ct g u (y ∘ ⇑(Equiv.swap i j)) = -ct g u y
  rw [ct,ct,←integral_neg]; refine icg fun x => ?_
  --> x : Space  ⊢ u (cn x (y ∘ ⇑(Equiv.swap i j))) * ↑↑g x = -(u (cn x y) * ↑↑g x)
  rw [←neg_mul,←h i.succ j.succ (by simpa)]; congr 2; funext l
  --> l : Fin (n + 1)  ⊢ cn x (y ∘ ⇑(Equiv.swap i j)) l = (cn x y ∘ ⇑(Equiv.swap i.succ j.succ)) l
  refine Fin.cases ?_ (fun l => ?_) l
  --> ⊢ cn x (y ∘ ⇑(Equiv.swap i j)) 0 = (cn x y ∘ ⇑(Equiv.swap i.succ j.succ)) 0
  · simp [cn,Equiv.swap_apply_def,(Fin.succ_ne_zero _).symm]
  --> l : Fin n  ⊢ cn x (y ∘ ⇑(Equiv.swap i j)) l.succ = (cn x y ∘ ⇑(Equiv.swap i.succ j.succ)) l.succ
  · simp [cn,(Fin.succ_injective n).swap_apply]
lemma An.sw {n} {u : XN (n+2) → ℝ} (h : An u) (c : CC u) (f g) : ct f (ct g u)= -ct g (ct f u) := by
  funext y
  --> y : XN n  ⊢ ct f (ct g u) y = (-ct g (ct f u)) y
  have k := c.cp (fun z : Space×Space => cn z.2 (cn z.1 y)) (fun x => (x 1,x 0)) fun _ => rfl
  --> k : CC fun x => u (cn x.2 (cn x.1 y))
  have l (g : HH) {K} (h : IsCompact K) := ((Lp.memLp g).locallyIntegrable (by simp)).integrableOn_isCompact h
  --> l : ∀ (g : ↥HH) {K : Set Space}, IsCompact K → IntegrableOn (↑↑g) K volume
  have i := Integrable.mul_prod (l f (IsCompact.image k.s continuous_fst)) (l g (IsCompact.image k.s continuous_snd))
  --> i : Integrable (fun z => ↑↑f z.1 * ↑↑g z.2) ((volume.restrict (Prod.fst '' tsupport fun x => u (cn x.2 (cn x.1 y)))).prod (volume.restrict (Prod.snd '' tsupport fun x => u (cn x.2 (cn x.1 y)))))
  rw [Measure.prod_restrict] at i
  --> i : Integrable (fun z => ↑↑f z.1 * ↑↑g z.2) ((volume.prod volume).restrict (… ×ˢ …))
  have j := ((IntegrableOn.mono_set i Set.subset_fst_image_prod_snd_image).mul_continuousOn k.c.continuousOn k.s).integrable_of_forall_notMem_eq_zero fun z h => mul_eq_zero_of_right _ (image_eq_zero_of_notMem_tsupport (f:=fun x : Space × Space => u (cn x.2 (cn x.1 y))) h)
  --> j : Integrable (fun x => ↑↑f x.1 * ↑↑g x.2 * u (cn x.2 (cn x.1 y))) (volume.prod volume)
  simp only [ct,Pi.neg_apply,←integral_mul_const,←integral_neg]
  --> ⊢ ∫ (x : Space) (a : Space), u (cn a (cn x y)) * ↑↑g a * ↑↑f x = ∫ (a : Space) (a_1 : Space), -(u (cn a_1 (cn a y)) * ↑↑f a_1 * ↑↑g a)
  rw [integral_integral_swap (j.cg fun z => by simp only [Function.uncurry]; /-> z : Space × Space  ⊢ ↑↑f z.1 * ↑↑g z.2 * u (cn z.2 (cn z.1 y)) = u (cn z.2 (cn z.1 y)) * ↑↑g z.2 * ↑↑f z.1 -/ ring)]
  --> ⊢ ∫ (y_1 : Space) (x : Space), u (cn y_1 (cn x y)) * ↑↑g y_1 * ↑↑f x = …
  refine icg fun a => icg fun b => ?_
  --> a b : Space  ⊢ u (cn a (cn b y)) * ↑↑g a * ↑↑f b = -(u (cn b (cn a y)) * ↑↑f b * ↑↑g a)
  have : cn a (cn b y)=cn b (cn a y)∘Equiv.swap 0 1 := by
    funext l; /-> l : Fin (n + 1 + 1)  ⊢ cn a (cn b y) l = (cn b (cn a y) ∘ ⇑(Equiv.swap 0 1)) l -/ refine Fin.cases ?_ (Fin.cases ?_ fun l => ?_) l <;> simp [cn,Equiv.swap_apply_def,Fin.succ_succ_ne_one]
  rw [this,h 0 1 (by simp)]; /-> ⊢ -u (cn b (cn a y)) * ↑↑g a * ↑↑f b = -(u (cn b (cn a y)) * ↑↑f b * ↑↑g a) -/ ring
end

end
section

open MeasureTheory Real Finset Filter Topology Numerics
noncomputable section
abbrev WF := XN 4 → ℝ
def DD (i : Fin 4) (k : Fin 3) (u : WF) (x : XN 4) := fderiv ℝ u x (Pi.single i (ek k))
def V0 (x : XN 4) := 6/‖x 0-x 1‖-4*S[c:6] 1/‖x 0-NP c‖
def EEl (u : WF) := 2*(∑ k,∫ x,DD 0 k u x^2)+∫ x,u x^2*V0 x
structure Gd0 (u : WF) : Prop where
  d : ContDiff ℝ (⊤:ℕ∞) u
  s : HasCompactSupport u
lemma HI.pm {u : WF} {v} (h : HI u v) (p : Equiv.Perm (Fin 4)) : HI (fun x : XN 4 => u (x∘p)) v :=
  h.mp (volume_measurePreserving_piCongrLeft (fun _ => Space) p).symm
section
variable {u : WF} (h : Gd0 u)
include h
lemma Gd0.c : CC u := ⟨h.d.continuous,h.s⟩
lemma Gd0.f : Differentiable ℝ u := h.d.differentiable (by simp)
lemma Gd0.k (i k) : CC (DD i k u) := ⟨(h.d.continuous_fderiv (by simp)).clm_apply continuous_const,h.s.fderiv_apply ℝ _⟩
lemma Gd0.n (A) : Integrable fun x => u x^2/‖x 0-A‖ := h.c.sq.co (fun _ => A) continuous_const
lemma Gd0.e : Integrable fun x => u x^2/‖x 0-x 1‖ := h.c.sq.co (· 0) (continuous_apply 0)
lemma Gd0.v : ∫ x,u x^2*V0 x=6*(∫ x,u x^2/‖x 0-x 1‖)-4*S[c:6] ∫ x,u x^2/‖x 0-NP c‖ :=
  (((h.e.hi.mul 6).sub ((HI.sum (range 6) fun c _ => (h.n (NP c)).hi).mul 4)).cg (fun x => by simp only [V0,sum_range_succ,sum_range_zero]; ring) rfl).2
end
variable [FF]
lemma nuce : nuclei=[(1,NP 0),(1,NP 1),(1,NP 2),(1,NP 3),(1,NP 4),(1,NP 5)] := by
  have e (c) : NP c=!₂[Nc c 0/1000,Nc c 1/1000,Nc c 2/1000] := by ext i; /-> i : Fin 3  ⊢ (NP c).ofLp i = !₂[Nc c 0 / 1000, Nc c 1 / 1000, Nc c 2 / 1000].ofLp i -/ fin_cases i <;> rfl
  simp only [e,f_nuc,nuclei]; norm_num
lemma nucr : nuclearRepulsion nuclei=enuc := by
  simp only [enuc,←NPd,sqrt_sq (norm_nonneg _)]
  --> ⊢ nuclearRepulsion nuclei = ∑ x ∈ range 6, ∑ x_1 ∈ range x, 1 / ‖NP x_1 - NP x‖
  simp [nuce,nuclearRepulsion,sum_range_succ]; ring
lemma ene {u} (s : states.IsState u) : states.energy u=EEl u+enuc := by
  have h : Gd0 u := ⟨s.1,s.2.1⟩
  have p (i j) (n : i≠j) (x) : u (x∘Equiv.swap i j)= -u x := s.2.2.1.1 i j n (by simp) x
  have q (i j x) : u (x∘Equiv.swap i j)^2=u x^2 := by
    by_cases n : i=j
    --> n : i = j
    · simp [n]
    --> n : ¬i = j
    · simp [p i j n]
  have K (i k) : HI (fun x => DD i k u x^2) (∫ x,DD 0 k u x^2) := by
    by_cases n : 0=i
    --> n : 0 = i
    · subst n; /-> ⊢ HI (fun x => DD 0 k u x ^ 2) (∫ (x : XN 4), DD 0 k u x ^ 2) -/ exact (h.k 0 k).sq.i.hi
    --> n : ¬0 = i
    refine ((h.k 0 k).sq.i.hi.pm (Equiv.swap 0 i)).cg (fun x => ?_) rfl
    --> x : XN 4  ⊢ DD 0 k u (x ∘ ⇑(Equiv.swap 0 i)) ^ 2 = DD i k u x ^ 2
    let T : XN 4 →L[ℝ] XN 4 := .pi fun j => .proj (Equiv.swap 0 i j)
    have a := (h.f (T x)).hasFDerivAt.comp x T.hasFDerivAt
    --> a : HasFDerivAt (u ∘ ⇑T) (fderiv ℝ u (T x) ∘SL T) x
    rw [show u∘T= -u from funext (p 0 i n)] at a
    --> a : HasFDerivAt (-u) (fderiv ℝ u (T x) ∘SL T) x
    have b := congrArg (· (Pi.single i (ek k))) (a.unique (h.f x).hasFDerivAt.neg)
    --> b : (fderiv ℝ u (T x) ∘SL T) (Pi.single i (ek k)) = (-fderiv ℝ u x) (Pi.single i (ek k))
    have c : T (Pi.single i (ek k))=Pi.single 0 (ek k) := by funext j; /-> j : Fin 4  ⊢ T (Pi.single i (ek k)) j = Pi.single 0 (ek k) j -/ simp [T,Pi.single_apply,Equiv.swap_apply_eq_iff]
    simp only [ContinuousLinearMap.comp_apply,c] at b
    --> b : (fderiv ℝ u (T x)) (Pi.single 0 (ek k)) = (-fderiv ℝ u x) (Pi.single i (ek k))
    exact (congrArg (·^2) b).trans (neg_sq _)
  have N (i : Fin 4) (c) : HI (fun x => u x^2/‖x i-NP c‖) _ := ((h.n (NP c)).hi.pm (Equiv.swap 0 i)).cg (fun x => by simp [q]) rfl
  --> N : ∀ (i : Fin 4) (c : ℕ), HI (fun x => u x ^ 2 / ‖x i - NP c‖) (∫ (x : XN 4), u x ^ 2 / ‖x 0 - NP c‖)
  have E (i j : Fin 4) (l : j< i) : HI (fun x => u x^2/‖x i-x j‖) _ := ((h.e.hi.pm (Equiv.swap 1 i)).pm (Equiv.swap 0 j)).cg (fun x => by
    --> i j : Fin 4;  l : j < i;  x : XN 4
    --> ⊢ u ((x ∘ ⇑(Equiv.swap 0 j)) ∘ ⇑(Equiv.swap 1 i)) ^ 2 / ‖((x ∘ ⇑(Equiv.swap 0 j)) ∘ ⇑(Equiv.swap 1 i)) 0 - ((x ∘ ⇑(Equiv.swap 0 j)) ∘ ⇑(Equiv.swap 1 i)) 1‖ = u x ^ 2 / ‖x i - x j‖
    have : Equiv.swap 0 j (Equiv.swap 1 i 0)=j ∧ Equiv.swap 0 j (Equiv.swap 1 i 1)=i := by clear * - l; revert i j; /-> ⊢ ∀ (i j : Fin 4), j < i → (Equiv.swap 0 j) ((Equiv.swap 1 i) 0) = j ∧ (Equiv.swap 0 j) ((Equiv.swap 1 i) 1) = i -/ decide
    simp only [q,Function.comp_apply,this,norm_sub_rev]) rfl
  --> E : ∀ (i j : Fin 4), j < i → HI (fun x => u x ^ 2 / ‖x i - x j‖) (∫ (x : XN 4), u x ^ 2 / ‖x 0 - x 1‖)
  have A := (HI.sum univ fun i _ => (((HI.sum univ fun k _ => K i k).mul (1/2)).add (HI.sum (Iio i) fun j l => E i j (mem_Iio.1 l))).sub (HI.sum (range 6) fun c _ => N i c)).add (h.c.sq.i.hi.mul enuc)
  --> A : HI (fun x => ∑ i, (1 / 2 * ∑ i_1, DD i i_1 u x ^ 2 + ∑ i_1 < i, u x ^ 2 / ‖x i - x i_1‖ - ∑ i_1 ∈ range 6, u x ^ 2 / ‖x i - NP i_1‖) + enuc * u x ^ 2) (∑ i, (((1 / 2 * ∑ i, ∫ (x : XN 4), DD 0 i u x ^ 2) + ∑ i < i, ∫ (x : XN 4), u x ^ 2 / ‖x 0 - x 1‖) - ∑ i ∈ range 6, ∫ (x : XN 4), u x ^ 2 / ‖x 0 - NP i‖) + enuc * ∫ (x : XN 4), u x ^ 2)
  refine (A.cg (fun x => ?_) ?_).2
  --> x : XN 4
  --> ⊢ ∑ i, (1 / 2 * ∑ i_1, DD i i_1 u x ^ 2 + ∑ i_1 < i, u x ^ 2 / ‖x i - x i_1‖ - ∑ i_1 ∈ range 6, u x ^ 2 / ‖x i - NP i_1‖) + enuc * u x ^ 2 = kinetic states.mass u x + states.potential x * u x ^ 2
  · show _=(∑ i,∑ k,DD i k u x^2/(2*1))+(coulomb nuclei x+nuclearRepulsion nuclei)*u x^2
    --> ⊢ … = ∑ i, ∑ k, DD i k u x ^ 2 / (2 * 1) + (coulomb nuclei x + nuclearRepulsion nuclei) * u x ^ 2
    rw [nucr,add_mul,←add_assoc,coulomb,sum_mul,←sum_add_distrib]; refine congrArg (·+_) (sc fun i _ => ?_)
    --> i : Fin 4;  x✝ : i ∈ univ
    --> ⊢ … - … = ∑ k, DD i k u x ^ 2 / (2 * 1) + (∑ j < i, 1 / ‖x i - x j‖ - (List.map (fun n => n.1 / ‖x i - n.2‖) nuclei).sum) * u x ^ 2
    simp [nuce,sum_range_succ,div_eq_mul_inv,←mul_sum,←sum_mul]; /-> ⊢ 2⁻¹ * ∑ i_1, DD i i_1 u x ^ 2 + u x ^ 2 * ∑ i_1 < i, ‖x i - x i_1‖⁻¹ - u x ^ 2 * (‖x i - NP 0‖⁻¹ + ‖x i - NP 1‖⁻¹ + ‖x i - NP 2‖⁻¹ + ‖x i - NP 3‖⁻¹ + ‖x i - NP 4‖⁻¹ + ‖x i - NP 5‖⁻¹) = (∑ i_1, DD i i_1 u x ^ 2) * 2⁻¹ + (∑ i_1 < i, ‖x i - x i_1‖⁻¹ - (‖x i - NP 0‖⁻¹ + (‖x i - NP 1‖⁻¹ + (‖x i - NP 2‖⁻¹ + (‖x i - NP 3‖⁻¹ + (‖x i - NP 4‖⁻¹ + ‖x i - NP 5‖⁻¹)))))) * u x ^ 2 -/ ring
  --> ⊢ ∑ i, (((1 / 2 * ∑ i, ∫ (x : XN 4), DD 0 i u x ^ 2) + ∑ i < i, ∫ (x : XN 4), u x ^ 2 / ‖x 0 - x 1‖) - ∑ i ∈ range 6, ∫ (x : XN 4), u x ^ 2 / ‖x 0 - NP i‖) + enuc * ∫ (x : XN 4), u x ^ 2 = EEl u + enuc
  · rw [EEl,h.v,s.2.2.2]; simp only [sum_const,Fin.card_Iio,Fin.sum_univ_four]; norm_num; ring
end

end
section

open MeasureTheory Real Finset Filter Topology Numerics
noncomputable section
def th (x : XN 4) := smoothTransition (2-∑ i,‖x i‖^2)
lemma thG : Gd0 th := …  -- left out, as it's much like another proof
lemma th0 : th 0=1 := smoothTransition.one_of_one_le (by simp)
lemma dct {f g : XN 4 → ℝ} (c : CC g) (i : Integrable f) : ∃ F : ℝ → ℝ,Continuous F ∧ F 0=g 0*(∫ x,f x) ∧ ∀ t : ℝ,HI (fun x => g (t • x)*f x) (F t) := by
  obtain ⟨C,b⟩ := c.c.bounded_above_of_compact_support c.s
  --> C : ℝ;  b : ∀ (x : XN 4), ‖g x‖ ≤ C
  have := c.c
  --> this : Continuous g
  have j (t : ℝ) : Integrable fun x => g (t • x)*f x := i.bdd_mul (Continuous.aestronglyMeasurable (by fun_prop)) (.of_forall fun x => b _)
  refine ⟨_,?_,?_,fun t => (j t).hi⟩
  --> ⊢ Continuous fun t => ∫ (x : XN 4), g (t • x) * f x
  · exact continuous_of_dominated (fun t => (j t).1) (fun t => .of_forall fun x => by rw [norm_mul]; exact mul_le_mul_of_nonneg_right (b _) (norm_nonneg _)) (i.norm.const_mul C) (.of_forall fun x => by fun_prop)
  --> ⊢ ∫ (x : XN 4), g (0 • x) * f x = g 0 * ∫ (x : XN 4), f x
  · simp [integral_const_mul]
lemma nrm {u e} (h : Gd0 u) (a : states.Allowed u) (l : EEl u+e*(∫ x,u x^2)<0) : ∃ v,states.IsState v ∧ EEl v< -e := by
  have p : 0<∫ x,u x^2 := by
    by_cases z : u=fun _ => 0
    --> z : u = fun x => 0
    · simp [z,EEl,DD] at l
    --> z : ¬u = fun x => 0
    obtain ⟨x,z⟩ := Function.ne_iff.1 z
    --> x : XN 4;  z : u x ≠ 0
    exact h.c.sq.c.integral_pos_of_hasCompactSupport_nonneg_nonzero h.c.sq.s (fun _ => sq_nonneg _) (pow_ne_zero 2 z)
  obtain ⟨c,q,r⟩ : ∃ c : ℝ,0<c ∧ c^2*∫ x,u x^2=1 := ⟨(√(∫ x,u x^2))⁻¹,by positivity,by rw [inv_pow,sq_sqrt p.le,inv_mul_cancel₀ p.ne']⟩
  refine ⟨fun x => c*u x,⟨contDiff_const.mul h.d,h.s.mul_left,⟨fun i j n m x => ?_,fun x => ?_⟩,?_⟩,?_⟩
  --> i j : Fin 4;  n : i ≠ j;  m : ↑i < 4 ↔ ↑j < 4;  x : Fin 4 → Space
  --> ⊢ (fun x => c * u x) (x ∘ ⇑(Equiv.swap i j)) = -(fun x => c * u x) x
  · simp [a.1 i j n m x]
  --> x : Fin 4 → Space
  --> ⊢ (fun x => c * u x) ((fun r => !₂[-r.ofLp 0, -r.ofLp 2, -r.ofLp 1]) ∘ x) = -1 * (fun x => c * u x) x
  · dsimp only; rw [a.2 x]; /-> ⊢ c * (-1 * u x) = -1 * (c * u x) -/ ring
  --> ⊢ ∫ (x : Fin 4 → Space), (fun x => c * u x) x ^ 2 = 1
  · simpa only [mul_pow,integral_const_mul] using r
  --> ⊢ (EEl fun x => c * u x) < -e
  have d (k x) : DD 0 k (fun x => c*u x) x=c*DD 0 k u x := by rw [DD,fderiv_const_mul (h.f x)]; /-> ⊢ (c • fderiv ℝ u x) (Pi.single 0 (ek k)) = c * DD 0 k u x -/ rfl
  have := mul_neg_of_pos_of_neg (pow_pos q 2) l
  --> this : c ^ 2 * (EEl u + e * ∫ (x : XN 4), u x ^ 2) < 0
  rw [mul_add,mul_left_comm _ e,r] at this
  --> this : c ^ 2 * EEl u + e * 1 < 0
  simp only [EEl,d,mul_pow,mul_assoc,integral_const_mul,←mul_sum] at this ⊢; /-> this : c ^ 2 * ((2 * ∑ k, ∫ (x : XN 4), DD 0 k u x ^ 2) + ∫ (x : XN 4), u x ^ 2 * V0 x) + e * 1 < 0  ⊢ 2 * (c ^ 2 * ∑ i, ∫ (a : XN 4), DD 0 i u a ^ 2) + c ^ 2 * ∫ (a : XN 4), u a ^ 2 * V0 a < -e -/ linarith
lemma cut {u : WF} {e} (d : ContDiff ℝ (⊤:ℕ∞) u) (a : states.Allowed u) (i : Integrable fun x => u x^2) (j : ∀ k,Integrable fun x => DD 0 k u x^2) (v : Integrable fun x => u x^2*V0 x) (l : EEl u+e*(∫ x,u x^2)<0) : ∃ v,states.IsState v ∧ EEl v< -e := by
  let w (t : ℝ) (x) := th (t • x)*u x
  have K (k) : Continuous fun t => ∫ x,DD 0 k (w t) x^2 := by
    have m : Continuous (DD 0 k u) := (d.continuous_fderiv (by simp)).clm_apply continuous_const
    obtain ⟨A,_,-,p⟩ := dct thG.c.sq (j k)
    --> A : ℝ → ℝ;  left✝ : Continuous A;  p : ∀ (t : ℝ), HI (fun x => th (t • x) ^ 2 * DD 0 k u x ^ 2) (A t)
    obtain ⟨B,_,-,q⟩ := dct (thG.k 0 k).sq i
    --> B : ℝ → ℝ;  left✝ : Continuous B;  q : ∀ (t : ℝ), HI (fun x => DD 0 k th (t • x) ^ 2 * u x ^ 2) (B t)
    obtain ⟨C,_,-,r⟩ := dct (thG.c.mul (thG.k 0 k)) (l2i ((memLp_two_iff_integrable_sq d.continuous.aestronglyMeasurable).2 i) ((memLp_two_iff_integrable_sq m.aestronglyMeasurable).2 (j k)))
    --> C : ℝ → ℝ;  left✝ : Continuous C
    --> r : ∀ (t : ℝ), HI (fun x => th (t • x) * DD 0 k th (t • x) * (u x * DD 0 k u x)) (C t)
    refine Continuous.congr (f:=fun t => A t+t^2*B t+2*t*C t) (by fun_prop) fun t => ((((p t).add ((q t).mul _)).add ((r t).mul _)).cg (fun x => ?_) rfl).2.symm
    --> t : ℝ;  x : XN 4
    --> ⊢ th (t • x) ^ 2 * DD 0 k u x ^ 2 + t ^ 2 * (DD 0 k th (t • x) ^ 2 * u x ^ 2) + 2 * t * (th (t • x) * DD 0 k th (t • x) * (u x * DD 0 k u x)) = DD 0 k (w t) x ^ 2
    have : HasFDerivAt (w t) _ x := ((thG.f _).hasFDerivAt.comp x ((hasFDerivAt_id x).const_smul t)).mul (d.differentiable (by simp) x).hasFDerivAt
    --> this : HasFDerivAt (w t) ((th ∘ (t • id)) x • fderiv ℝ u x + u x • fderiv ℝ th ((t • id) x) ∘SL (t • ContinuousLinearMap.id ℝ (XN 4))) x
    simp [DD,this.fderiv]; /-> ⊢ th (t • x) ^ 2 * (fderiv ℝ u x) (Pi.single 0 (ek k)) ^ 2 + t ^ 2 * ((fderiv ℝ th (t • x)) (Pi.single 0 (ek k)) ^ 2 * u x ^ 2) + 2 * t * (th (t • x) * (fderiv ℝ th (t • x)) (Pi.single 0 (ek k)) * (u x * (fderiv ℝ u x) (Pi.single 0 (ek k)))) = (th (t • x) * (fderiv ℝ u x) (Pi.single 0 (ek k)) + u x * (t * (fderiv ℝ th (t • x)) (Pi.single 0 (ek k)))) ^ 2 -/ ring
  have V {f : WF} (v : Integrable fun x => u x^2*f x) : Continuous fun t => ∫ x,w t x^2*f x := by
    obtain ⟨A,c,-,p⟩ := dct thG.c.sq v
    --> A : ℝ → ℝ;  c : Continuous A;  p : ∀ (t : ℝ), HI (fun x => th (t • x) ^ 2 * (u x ^ 2 * f x)) (A t)
    exact c.congr fun t => ((p t).cg (fun x => by simp only [w]; ring) rfl).2.symm
  have N := V (f:=fun _ => 1) (by simpa using i); simp only [mul_one] at N
  --> N : Continuous fun t => ∫ (x : XN 4), w t x ^ 2
  have C : Continuous fun t => EEl (w t)+e*∫ x,w t x^2 := (((continuous_finset_sum _ fun k _ => K k).const_mul 2).add (V v)).add (N.const_mul e)
  have z : w 0=u := by simp [w,th0]
  rw [←z] at l
  --> l : EEl (w 0) + e * ∫ (x : XN 4), w 0 x ^ 2 < 0
  obtain ⟨t,p,q⟩ := ((C.tendsto 0).eventually_lt_const l).exists_gt
  --> t : ℝ;  p : 0 < t;  q : EEl (w t) + e * ∫ (x : XN 4), w t x ^ 2 < 0
  refine nrm (u:=w t) ⟨(thG.d.comp (contDiff_const_smul t)).mul d,(thG.s.comp_smul p.ne').mul_right⟩ ⟨fun i j n m x => ?_,fun x => ?_⟩ q
  --> i j : Fin 4;  n : i ≠ j;  m : ↑i < 4 ↔ ↑j < 4;  x : Fin 4 → Space
  --> ⊢ w t (x ∘ ⇑(Equiv.swap i j)) = -w t x
  · have : th (t • (x∘Equiv.swap i j))=th (t • x) := congrArg (fun s => smoothTransition (2-s)) (Equiv.sum_comp (Equiv.swap i j) fun i => ‖t • x i‖^2)
    simp only [w,this,a.1 i j n m x,mul_neg]
  --> x : Fin 4 → Space  ⊢ w t ((fun r => !₂[-r.ofLp 0, -r.ofLp 2, -r.ofLp 1]) ∘ x) = -1 * w t x
  · show th (t • (RR∘x))*u _=_
    --> ⊢ th (t • RR ∘ x) * u ((fun r => !₂[-r.ofLp 0, -r.ofLp 2, -r.ofLp 1]) ∘ x) = -1 * w t x
    rw [a.2 x]; /-> ⊢ th (t • RR ∘ x) * (-1 * u x) = -1 * w t x -/ simp [w,th,norm_smul,show ∀ x,‖RR x‖=‖x‖ from RI.norm_map]
end

end
section



open MeasureTheory Real Finset Filter Topology Numerics
noncomputable section
variable [FF]
lemma PfR {a} (h : a<60) (x) : Pf a (RR x)=chi (cls (Pla a)) 3*Pf a x := by
  rw [Pf,Pf,mul_sum]; refine (Psum (g:=3) (by simp) fun i k => ?_).symm
  --> i : ℕ;  k : i ∈ range Pn
  --> ⊢ chi (cls (Pla a)) 3 * (PC a i * Pg i x) = PC a (Ppe 3 i) * Pg (Ppe 3 i) (RR x)
  rw [PCs (mr (by omega)) (by simp) k,mul_assoc]; congr 2
  --> ⊢ Pg i x = Pg (Ppe 3 i) (RR x)
  simp only [Pg,ga,Pae (g:=3) (by simp) k,dsq]; congr 2
  --> ⊢ (x.ofLp 0 - (Pp i).ofLp 0) ^ 2 + (x.ofLp 1 - (Pp i).ofLp 1) ^ 2 + (x.ofLp 2 - (Pp i).ofLp 2) ^ 2 = ((RR x).ofLp 0 - (Pp (Ppe 3 i)).ofLp 0) ^ 2 + ((RR x).ofLp 1 - (Pp (Ppe 3 i)).ofLp 1) ^ 2 + ((RR x).ofLp 2 - (Pp (Ppe 3 i)).ofLp 2) ^ 2
  simp [RR,Pp,pt,f_Pc2 i k]; /-> ⊢ (x.ofLp 0 - Pc i 0 / 1000) ^ 2 + (x.ofLp 1 - Pc i 1 / 1000) ^ 2 + (x.ofLp 2 - Pc i 2 / 1000) ^ 2 = (-x.ofLp 0 - -Pc i 0 / 1000) ^ 2 + (-x.ofLp 2 - -Pc i 2 / 1000) ^ 2 + (-x.ofLp 1 - -Pc i 1 / 1000) ^ 2 -/ ring
lemma low1 {u} (h : Gd0 u) : S[a:215,p:215] hh a p*(∫ y,ct (ch a) u y*ct (ch p) u y)≤1/2*(∑ k,∫ x,DD 0 k u x^2)-(S[c:6] ∫ x,u x^2/‖x 0-NP c‖)+0.54*∫ x,u x^2 := by
  refine (HI.sum _ fun a _ => HI.sum _ fun p _ => ((h.c.t _).mul (h.c.t _)).i.hi.mul _).le ((((HI.sum _ fun k _ => (h.k 0 k).sq.i.hi.sl).mul _).sub (HI.sum _ fun c _ => (h.n _).hi.sl)).add (h.c.sq.i.hi.sl.mul _)) fun y => ?_
  --> y : XN 3
  --> ⊢ ∑ i ∈ range 215, ∑ i_1 ∈ range 215, hh i i_1 * (ct (ch i) u y * ct (ch i_1) u y) ≤ ((1 / 2 * ∑ i, ∫ (x : Space), DD 0 i u (cn x y) ^ 2) - ∑ i ∈ range 6, ∫ (x : Space), u (cn x y) ^ 2 / ‖cn x y 0 - NP i‖) + 0.54 * ∫ (x : Space), u (cn x y) ^ 2
  have d (k x) : HD k (fun x => u (cn x y)) x (DD 0 k u (cn x y)) := by
    have a := hasFDerivAt_update (𝕜:=ℝ) (cn 0 y) (i:=0) x
    --> a : HasFDerivAt (Function.update (cn 0 y) 0) (ContinuousLinearMap.pi (Pi.single 0 (ContinuousLinearMap.id ℝ Space))) x
    rw [show Function.update (cn 0 y) 0=(cn · y) from funext fun x => by simp [cn]] at a
    --> a : HasFDerivAt (fun x => cn x y) (ContinuousLinearMap.pi (Pi.single 0 (ContinuousLinearMap.id ℝ Space))) x
    refine ⟨_,(h.f _).hasFDerivAt.comp x a,congrArg (fderiv ℝ u _) ?_⟩
    --> ⊢ ↑(ContinuousLinearMap.pi (Pi.single 0 (ContinuousLinearMap.id ℝ Space))) (ek k) = Pi.single 0 (ek k)
    funext j; /-> j : Fin 4  ⊢ ↑(ContinuousLinearMap.pi (Pi.single 0 (ContinuousLinearMap.id ℝ Space))) (ek k) j = Pi.single 0 (ek k) j -/ fin_cases j <;> simp
  have e (k) := funext fun x => (d k x).eq
  --> e : ∀ (k : Fin 3), (pd k fun x => u (cn x y)) = fun x => DD 0 k u (cn x y)
  have s : Sm fun x => u (cn x y) := ⟨fun x => (d 0 x).df,(h.c.sl y).bi,fun k => by rw [show pd k _=_ from e k]; /-> k : Fin 3  ⊢ BI fun x => DD 0 k u (cn x y) -/ exact ((h.k 0 k).sl y).bi⟩
  refine le_trans (le_of_eq ?_) ((one ⟨_,s⟩).trans_eq ?_)
  --> ⊢ … = QF 215 hh fun a => ⟪JL ⟨fun x => u (cn x y), s⟩,ch a⟫
  · have j (g) : ⟪JL ⟨_,s⟩,g⟫=ct g u y := (cte h.c g y).symm
    --> j : ∀ (g : ↥HH), ⟪JL ⟨fun x => u (cn x y), s⟩,g⟫ = ct g u y
    simp only [QF,j]; /-> ⊢ … = ∑ x ∈ range 215, ∑ x_1 ∈ range 215, ct (ch x) u y * hh x x_1 * ct (ch x_1) u y -/ sr
  --> ⊢ h1 ↑⟨fun x => u (cn x y), s⟩ ↑⟨fun x => u (cn x y), s⟩ + 0.54 * ip ↑⟨fun x => u (cn x y), s⟩ ↑⟨fun x => u (cn x y), s⟩ = …
  · simp only [h1,kin,ip,fun k x => (d k x).eq,sq,show ∀ x,cn x y 0=x from fun _ => rfl]; /-> ⊢ ((∑ k, ∫ (x : Space), DD 0 k u (cn x y) * DD 0 k u (cn x y)) / 2 - ∑ x ∈ range 6, ∫ (x_1 : Space), u (cn x_1 y) * u (cn x_1 y) / ‖x_1 - NP x‖) + 0.54 * ∫ (x : Space), u (cn x y) * u (cn x y) = ((1 / 2 * ∑ x, ∫ (x_1 : Space), DD 0 x u (cn x_1 y) * DD 0 x u (cn x_1 y)) - ∑ x ∈ range 6, ∫ (x_1 : Space), u (cn x_1 y) * u (cn x_1 y) / ‖x_1 - NP x‖) + 0.54 * ∫ (x : Space), u (cn x y) * u (cn x y) -/ ring
def WB (m : T4) := S[s:4,j:ng s,k:ng s,p:209,q:209,a:209,b:209] (Ga s j a b*Wm s j k*Ga s k p q)*m a b p q
lemma wqe (c) : wq c=WB fun a b p q => c a b*c p q := by simp only [wq,QF,tq,WB,mul_sum]; simp only [sum_mul]; sr
lemma low2 {u} (h : Gd0 u) (P : Pauli 4 u) (φ : ℕ → HH) (e : ∀ a<209,φ a=tl (Pf a)) : WB (fun a b p q => ∫ y,ct (φ b) (ct (φ a) u) y*ct (φ q) (ct (φ p) u) y)≤∫ x,u x^2/‖x 0-x 1‖ := by
  have A : HI (fun y => wq fun a b => ct (φ b) (ct (φ a) u) y) (WB fun a b p q => ∫ y,ct (φ b) (ct (φ a) u) y*ct (φ q) (ct (φ p) u) y) := by
    simp only [wqe,WB]
    iterate 7 refine HI.sum _ fun _ _ => ?_
    --> x✝¹³ : ℕ;  x✝¹² : x✝¹³ ∈ range 4;  x✝¹¹ : ℕ;  x✝¹⁰ : x✝¹¹ ∈ range (ng x✝¹³);  x✝⁹ : ℕ
    --> x✝⁸ : x✝⁹ ∈ range (ng x✝¹³);  x✝⁷ : ℕ;  x✝⁶ : x✝⁷ ∈ range 209;  x✝⁵ : ℕ;  x✝⁴ : x✝⁵ ∈ range 209
    --> x✝³ : ℕ;  x✝² : x✝³ ∈ range 209;  x✝¹ : ℕ;  x✝ : x✝¹ ∈ range 209
    --> ⊢ HI (fun y => Ga x✝¹³ x✝¹¹ x✝³ x✝¹ * Wm x✝¹³ x✝¹¹ x✝⁹ * Ga x✝¹³ x✝⁹ x✝⁷ x✝⁵ * (ct (φ x✝¹) (ct (φ x✝³) u) y * ct (φ x✝⁵) (ct (φ x✝⁷) u) y)) (Ga x✝¹³ x✝¹¹ x✝³ x✝¹ * Wm x✝¹³ x✝¹¹ x✝⁹ * Ga x✝¹³ x✝⁹ x✝⁷ x✝⁵ * ∫ (y : XN 2), ct (φ x✝¹) (ct (φ x✝³) u) y * ct (φ x✝⁵) (ct (φ x✝⁷) u) y)
    exact (((h.c.t _).t _).mul ((h.c.t _).t _)).i.hi.mul _
  have m : MeasurePreserving fun z : (Space×Space)×XN 2 => cn z.1.1 (cn z.1.2 z.2) := (cnm (n:=3)).comp (((MeasurePreserving.id volume).prod (cnm (n:=2))).comp (measurePreserving_prodAssoc volume volume volume))
  have B := h.e.hi.mp m
  --> B : HI (fun x => u (cn x.1.1 (cn x.1.2 x.2)) ^ 2 / ‖cn x.1.1 (cn x.1.2 x.2) 0 - cn x.1.1 (cn x.1.2 x.2) 1‖) (∫ (x : XN 4), u x ^ 2 / ‖x 0 - x 1‖)
  refine A.lea ⟨B.1.integral_prod_right,(integral_prod_symm _ B.1).symm.trans B.2⟩ (B.1.prod_left_ae.mono fun y i => ?_)
  --> y : XN 2
  --> i : Integrable (fun x => u (cn (x, y).1.1 (cn (x, y).1.2 (x, y).2)) ^ 2 / ‖cn (x, y).1.1 (cn (x, y).1.2 (x, y).2) 0 - cn (x, y).1.1 (cn (x, y).1.2 (x, y).2) 1‖) volume
  --> ⊢ (wq fun a b => ct (φ b) (ct (φ a) u) y) ≤ ∫ (x : Space × Space), u (cn (x, y).1.1 (cn (x, y).1.2 (x, y).2)) ^ 2 / ‖cn (x, y).1.1 (cn (x, y).1.2 (x, y).2) 0 - cn (x, y).1.1 (cn (x, y).1.2 (x, y).2) 1‖
  apply bazley (u:=fun z => u (cn z.1 (cn z.2 y))) (mr <| f_Plab 0 (by simp) 1 (by simp)) (mr (f_jv 1 (by simp) 0 (by simp)).1) ⟨i,rfl⟩ (fun x => ?_) fun a p b q => ?_
  --> x : Space  ⊢ u (cn (x, x).1 (cn (x, x).2 y)) = 0
  · have := P 0 1 (by simp) (by simp) (cn x (cn x y))
    --> this : u (cn x (cn x y) ∘ ⇑(Equiv.swap 0 1)) = -u (cn x (cn x y))
    rw [show cn x (cn x y)∘Equiv.swap 0 1=cn x (cn x y) by funext j; fin_cases j <;> rfl] at this
    --> this : u (cn x (cn x y)) = -u (cn x (cn x y))
    dsimp only; /-> ⊢ u (cn x (cn x y)) = 0 -/ linarith
  --> a : ℕ;  p : a ∈ range 209;  b : ℕ;  q : b ∈ range 209
  --> ⊢ HI (fun z => Pf a z.1 * Pf b z.2 * u (cn z.1 (cn z.2 y))) (ct (φ b) (ct (φ a) u) y)
  have k := h.c.cp (fun z : Space×Space => cn z.1 (cn z.2 y)) (fun x => (x 0,x 1)) fun _ => rfl
  --> k : CC fun x => u (cn x.1 (cn x.2 y))
  have j : Integrable fun z : Space×Space => Pf a z.1*Pf b z.2*u (cn z.1 (cn z.2 y)) := (((Psm a).d.continuous.fst'.mul (Psm b).d.continuous.snd').mul k.c).integrable_of_hasCompactSupport k.s.mul_left
  refine ⟨j,(integral_prod_symm _ j).trans ?_⟩
  --> ⊢ ∫ (y_1 : Space) (x : Space), Pf a (x, y_1).1 * Pf b (x, y_1).2 * u (cn (x, y_1).1 (cn (x, y_1).2 y)) = ct (φ b) (ct (φ a) u) y
  simp only [e a (rm p),e b (rm q),ctt (Psm _).b.l2,←integral_mul_const]
  --> ⊢ ∫ (y_1 : Space) (x : Space), Pf a x * Pf b y_1 * u (cn x (cn y_1 y)) = ∫ (x : Space) (a_1 : Space), u (cn a_1 (cn x y)) * Pf a a_1 * Pf b x
  exact icg fun _ => icg fun _ => by ring
lemma lower {u} (s : states.IsState u) : -2.16-rho-lam≤EEl u := by
  have h : Gd0 u := ⟨s.1,s.2.1⟩
  have : Fact ((2:ENNReal)≠⊤) := ⟨by simp⟩
  obtain ⟨φ,e,F⟩ := frame 215 ch chG
  --> φ : ℕ → ↥HH;  e : ∀ a < 215, φ a = ch a;  F : ∀ (f : ↥HH), HasSum (fun a => ⟪f,φ a⟫ ^ 2) ⟪f,f⟫
  have e' (a) (l : a<209) : φ a=tl (Pf a) := (e a (by omega)).trans (che l)
  let x : T4 := fun a b c d => ct (φ d) (ct (φ c) (ct (φ b) (ct (φ a) u))) 0
  have P : Pauli 4 u := s.2.2.1.1
  have P0 : An u := fun i j n => P i j n (by simp)
  have as : AS x := by
    constructor <;> intro a b c d <;> simp only [x]
    --> a b c d : ℕ
    --> ⊢ ct (φ d) (ct (φ c) (ct (φ a) (ct (φ b) u))) 0 = -ct (φ d) (ct (φ c) (ct (φ b) (ct (φ a) u))) 0
    · rw [P0.sw h.c (φ a) (φ b),ctn,ctn]; /-> ⊢ (-ct (φ d) (ct (φ c) (ct (φ b) (ct (φ a) u)))) 0 = -ct (φ d) (ct (φ c) (ct (φ b) (ct (φ a) u))) 0 -/ rfl
    --> a b c d : ℕ
    --> ⊢ ct (φ d) (ct (φ b) (ct (φ c) (ct (φ a) u))) 0 = -ct (φ d) (ct (φ c) (ct (φ b) (ct (φ a) u))) 0
    · rw [(P0.t _).sw (h.c.t _) (φ b) (φ c),ctn]; rfl
    --> a b c d : ℕ
    --> ⊢ ct (φ c) (ct (φ d) (ct (φ b) (ct (φ a) u))) 0 = -ct (φ d) (ct (φ c) (ct (φ b) (ct (φ a) u))) 0
    · rw [((P0.t _).t _).sw ((h.c.t _).t _) (φ c) (φ d)]; rfl
  have o : Od x := fun a b c d p q r t z => by
    --> a b c d : ℕ;  p : a < 20;  q : b < 20;  r : c < 20;  t : d < 20
    --> z : par a * par b * par c * par d = 1  ⊢ x a b c d = 0
    have k {n t} {u : XN (n+1) → ℝ} {a} (l : a<20) (h : HasSign RR t u) : HasSign RR (t*par a) (ct (φ a) u) := by
      rw [e' a (by omega)]; /-> ⊢ HasSign RR (t * par a) (ct (tl (Pf a)) u) -/ exact cts (Psm a).b.l2 (PfR (by omega)) h
    have := k t (k r (k q (k p s.2.2.1.2))) 0
    --> this : ct (φ d) (ct (φ c) (ct (φ b) (ct (φ a) u))) (RR ∘ 0) = -1 * par a * par b * par c * par d * ct (φ d) (ct (φ c) (ct (φ b) (ct (φ a) u))) 0
    rw [Subsingleton.elim (RR∘(0:XN 0)) 0,show -1*par a*par b*par c*par d= -1 by linarith] at this
    --> this : ct (φ d) (ct (φ c) (ct (φ b) (ct (φ a) u))) 0 = -1 * ct (φ d) (ct (φ c) (ct (φ b) (ct (φ a) u))) 0
    simp only [x]; /-> ⊢ ct (φ d) (ct (φ c) (ct (φ b) (ct (φ a) u))) 0 = 0 -/ linarith
  have p2 := (par0.up F).up F
  --> p2 : Par (fun u i => ct (φ i.1.2) (ct (φ i.2) u) 0) fun L => ({()} ×ˢ range L) ×ˢ range L
  have A : Tendsto (fun L => dt L x x) atTop (𝓝 1) := by
    rw [←s.2.2.2]; /-> ⊢ Tendsto (fun L => dt L x x) atTop (𝓝 (∫ (x : Fin 4 → Space), u x ^ 2)) -/ simpa only [sum_product,sum_singleton,sq,dt,FS,x] using ((p2.up F).up F).lim h.c h.c
  have B := tendsto_finset_sum (range 215) fun a _ => tendsto_finset_sum (range 215) fun p _ => ((p2.up F).lim (h.c.t (φ a)) (h.c.t (φ p))).const_mul (hh a p)
  --> B : Tendsto (fun b => ∑ c ∈ range 215, ∑ c_1 ∈ range 215, hh c c_1 * ∑ i ∈ (({()} ×ˢ range b) ×ˢ range b) ×ˢ range b, ct (φ i.1.1.2) (ct (φ i.1.2) (ct (φ i.2) (ct (φ c) u))) 0 * ct (φ i.1.1.2) (ct (φ i.1.2) (ct (φ i.2) (ct (φ c_1) u))) 0) atTop (𝓝 (∑ c ∈ range 215, ∑ c_1 ∈ range 215, hh c c_1 * ∫ (x : XN (0 + 1 + 1 + 1)), ct (φ c) u x * ct (φ c_1) u x))
  have B' := B.congr (f₂:=fun L => S[d:L,c:L,b:L] QF 215 hh fun a => x a b c d) fun L => by
    --> L : ℕ
    --> ⊢ ∑ c ∈ range 215, ∑ c_1 ∈ range 215, hh c c_1 * ∑ i ∈ (({()} ×ˢ range L) ×ˢ range L) ×ˢ range L, ct (φ i.1.1.2) (ct (φ i.1.2) (ct (φ i.2) (ct (φ c) u))) 0 * ct (φ i.1.1.2) (ct (φ i.1.2) (ct (φ i.2) (ct (φ c_1) u))) 0 = ∑ d ∈ range L, ∑ c ∈ range L, ∑ b ∈ range L, QF 215 hh fun a => x a b c d
    simp only [mul_sum]; rw [rot3]; simp only [sum_product,sum_singleton,QF,x]; /-> ⊢ ∑ x ∈ range L, ∑ x_1 ∈ range L, ∑ x_2 ∈ range L, ∑ x_3 ∈ range 215, ∑ x_4 ∈ range 215, hh x_3 x_4 * (ct (φ x) (ct (φ x_1) (ct (φ x_2) (ct (φ x_3) u))) 0 * ct (φ x) (ct (φ x_1) (ct (φ x_2) (ct (φ x_4) u))) 0) = ∑ x ∈ range L, ∑ x_1 ∈ range L, ∑ b ∈ range L, ∑ x_2 ∈ range 215, ∑ x_3 ∈ range 215, ct (φ x) (ct (φ x_1) (ct (φ b) (ct (φ x_2) u))) 0 * hh x_2 x_3 * ct (φ x) (ct (φ x_1) (ct (φ b) (ct (φ x_3) u))) 0 -/ sr
  --> B' : Tendsto (fun L => ∑ d ∈ range L, ∑ c ∈ range L, ∑ b ∈ range L, QF 215 hh fun a => x a b c d) atTop (𝓝 (∑ c ∈ range 215, ∑ c_1 ∈ range 215, hh c c_1 * ∫ (x : XN (0 + 1 + 1 + 1)), ct (φ c) u x * ct (φ c_1) u x))
  have C : Tendsto (fun L => S[d:L,c:L] wq fun a b => x a b c d) atTop (𝓝 (WB fun a b p q => ∫ y,ct (φ b) (ct (φ a) u) y*ct (φ q) (ct (φ p) u) y)) := by
    simp only [wqe,WB]
    iterate 7 refine Tendsto.congr (fun L => (rot3 _ _ _ _).symm) (tendsto_finset_sum _ fun _ _ => ?_)
    --> x✝¹³ : ℕ;  x✝¹² : x✝¹³ ∈ range 4;  x✝¹¹ : ℕ;  x✝¹⁰ : x✝¹¹ ∈ range (ng x✝¹³);  x✝⁹ : ℕ
    --> x✝⁸ : x✝⁹ ∈ range (ng x✝¹³);  x✝⁷ : ℕ;  x✝⁶ : x✝⁷ ∈ range 209;  x✝⁵ : ℕ;  x✝⁴ : x✝⁵ ∈ range 209
    --> x✝³ : ℕ;  x✝² : x✝³ ∈ range 209;  x✝¹ : ℕ;  x✝ : x✝¹ ∈ range 209
    --> ⊢ Tendsto (fun L => ∑ a ∈ range L, ∑ b ∈ range L, Ga x✝¹³ x✝¹¹ x✝³ x✝¹ * Wm x✝¹³ x✝¹¹ x✝⁹ * Ga x✝¹³ x✝⁹ x✝⁷ x✝⁵ * (x x✝³ x✝¹ b a * x x✝⁷ x✝⁵ b a)) atTop (𝓝 (Ga x✝¹³ x✝¹¹ x✝³ x✝¹ * Wm x✝¹³ x✝¹¹ x✝⁹ * Ga x✝¹³ x✝⁹ x✝⁷ x✝⁵ * ∫ (y : XN 2), ct (φ x✝¹) (ct (φ x✝³) u) y * ct (φ x✝⁵) (ct (φ x✝⁷) u) y))
    simp only [←mul_sum]; apply Tendsto.const_mul
    --> ⊢ Tendsto (fun x_1 => ∑ i ∈ range x_1, ∑ i_1 ∈ range x_1, x x✝³ x✝¹ i_1 i * x x✝⁷ x✝⁵ i_1 i) atTop (𝓝 (∫ (y : XN 2), …))
    simpa only [sum_product,sum_singleton,x] using p2.lim ((h.c.t _).t _) ((h.c.t _).t _)
  have D := ge_of_tendsto (((B'.const_mul 4).add (C.const_mul 6)).add (A.const_mul (rho+lam))) ((eventually_ge_atTop 215).mono fun L l => model l as o)
  --> D : 0 ≤ ((4 * ∑ c ∈ range 215, ∑ c_1 ∈ range 215, hh c c_1 * ∫ (x : XN (0 + 1 + 1 + 1)), ct (φ c) u x * ct (φ c_1) u x) + 6 * WB fun a b p q => ∫ (y : XN 2), ct (φ b) (ct (φ a) u) y * ct (φ q) (ct (φ p) u) y) + (rho + lam) * 1
  rw [sc fun a p => sc fun b q => by rw [e a (rm p),e b (rm q)]] at D
  --> D : 0 ≤ ((4 * ∑ a ∈ range 215, ∑ b ∈ range 215, hh a b * ∫ (x : XN (0 + 1 + 1 + 1)), ct (ch a) u x * ct (ch b) u x) + …) + (rho + lam) * 1
  rw [EEl,h.v]; /-> ⊢ -2.16 - rho - lam ≤ (2 * ∑ k, ∫ (x : XN 4), DD 0 k u x ^ 2) + ((6 * ∫ (x : XN 4), u x ^ 2 / ‖x 0 - x 1‖) - 4 * ∑ c ∈ range 6, ∫ (x : XN 4), u x ^ 2 / ‖x 0 - NP c‖) -/ linarith only [D,low1 h,low2 h P φ e',s.2.2.2]
end

end
section



open MeasureTheory Real Finset Filter Topology Numerics
noncomputable section
variable [FF]
lemma UfR {a} (h : a<60) (x) : Uf a (RR x)=chi (cls (Ula a)) 3*Uf a x := by
  rw [Uf,Uf,mul_sum]; refine (Usum (g:=3) (by simp) fun i k => ?_).symm
  --> i : ℕ;  k : i ∈ range Un
  --> ⊢ chi (cls (Ula a)) 3 * (UC a i * Ug i x) = UC a (Upe 3 i) * Ug (Upe 3 i) (RR x)
  rw [UCs (mr (by omega)) (by simp) k,mul_assoc]; congr 2
  --> ⊢ Ug i x = Ug (Upe 3 i) (RR x)
  simp only [Ug,ga,Uae (g:=3) (by simp) k,dsq]; congr 2
  --> ⊢ (x.ofLp 0 - (Up i).ofLp 0) ^ 2 + (x.ofLp 1 - (Up i).ofLp 1) ^ 2 + (x.ofLp 2 - (Up i).ofLp 2) ^ 2 = ((RR x).ofLp 0 - (Up (Upe 3 i)).ofLp 0) ^ 2 + ((RR x).ofLp 1 - (Up (Upe 3 i)).ofLp 1) ^ 2 + ((RR x).ofLp 2 - (Up (Upe 3 i)).ofLp 2) ^ 2
  simp [RR,Up,pt,f_Uc2 i k]; /-> ⊢ (x.ofLp 0 - Uc i 0 / 1000) ^ 2 + (x.ofLp 1 - Uc i 1 / 1000) ^ 2 + (x.ofLp 2 - Uc i 2 / 1000) ^ 2 = (-x.ofLp 0 - -Uc i 0 / 1000) ^ 2 + (-x.ofLp 2 - -Uc i 2 / 1000) ^ 2 + (-x.ofLp 1 - -Uc i 1 / 1000) ^ 2 -/ ring
lemma hbl {α ι : Type} [MeasureSpace α] (s : Finset ι) (c d : ι → ℝ) {f : ι → α → ℝ} {w : α → ℝ} {m : ι → ι → ℝ} (h : ∀ i∈s,∀ j∈s,HI (fun x => f i x*f j x*w x) (m i j)) : HI (fun x => (∑ i∈s,c i*f i x)*(∑ i∈s,d i*f i x)*w x) (∑ i∈s,∑ j∈s,c i*d j*m i j) :=
  (HI.sum s fun i p => HI.sum s fun j q => (h i p j q).mul _).cg (fun x => by rw [sum_mul_sum]; ds; sr) rfl
def uk1 (k a p) := ip (pd k (Uf a)) (pd k (Uf p))
def vn (x : Space) := S[c:6] 1/‖x-NP c‖
lemma Ugs {i} (h : i∈range Un) : Sm (Ug i) := gSm (f_Upos i h) _
lemma Uvn (a p) : HI (fun x => Uf a x*Uf p x*vn x) ((∑ k,uk1 k a p)/2-Uh2 a p) := by
  refine (hbl (range Un) (UC a) (UC p) (f:=Ug) (w:=vn) (m:=fun i j => kin (Ug i) (Ug j)/2-Uh i j) fun i hi j hj => ?_).cg (fun _ => rfl) ?_
  --> i : ℕ;  hi : i ∈ range Un;  j : ℕ;  hj : j ∈ range Un
  --> ⊢ HI (fun x => Ug i x * Ug j x * vn x) (kin (Ug i) (Ug j) / 2 - Uh i j)
  · have p := f_Upos i hi; have q := f_Upos j hj
    --> p : 0 < Ua i;  q : 0 < Ua j
    refine (HI.sum (range 6) fun c _ => (gnuc (add_pos p q) (cen (Ua i) (Ua j) (Up i) (Up j)) (NP c)).mul (ga (Ua i*Ua j/(Ua i+Ua j)) (Up j) (Up i))).cg (fun x => ?_) ?_
    --> x : Space
    --> ⊢ ∑ i_1 ∈ range 6, ga (Ua i * Ua j / (Ua i + Ua j)) (Up j) (Up i) * (ga (Ua i + Ua j) (cen (Ua i) (Ua j) (Up i) (Up j)) x / ‖x - NP i_1‖) = Ug i x * Ug j x * vn x
    · rw [Ug,Ug,gmul (add_pos p q),vn,mul_sum]; /-> ⊢ … = ∑ i_1 ∈ range 6, ga (Ua i * Ua j / (Ua i + Ua j)) (Up j) (Up i) * ga (Ua i + Ua j) (cen (Ua i) (Ua j) (Up i) (Up j)) x * (1 / ‖x - NP i_1‖) -/ sr
    --> ⊢ ∑ i_1 ∈ range 6, ga (Ua i * Ua j / (Ua i + Ua j)) (Up j) (Up i) * (2 * π / (Ua i + Ua j) * bo ((Ua i + Ua j) * ‖cen (Ua i) (Ua j) (Up i) (Up j) - NP i_1‖ ^ 2)) = kin (Ug i) (Ug j) / 2 - Uh i j
    rw [Ug,Ug,gkin q _ (gSm p _),ipc,itk q p,Upd,Uh,mul_div_cancel_left₀ _ two_ne_zero,sub_sub_cancel]
    --> ⊢ … = ∑ c ∈ range 6, rexp (-(Ua i * Ua j / (Ua i + Ua j)) * (Ud i j / 1000000)) * (2 * π / (Ua i + Ua j) * boy ((Ua i + Ua j) * ∑ k ∈ range 3, sqr ((Ua i * (Uc i k / 1000) + Ua j * (Uc j k / 1000)) / (Ua i + Ua j) - Nc c k / 1000)))
    refine sc fun c _ => ?_
    --> c : ℕ;  x✝ : c ∈ range 6
    --> ⊢ … * (2 * π / (Ua i + Ua j) * bo ((Ua i + Ua j) * ‖cen (Ua i) (Ua j) (Up i) (Up j) - NP c‖ ^ 2)) = …
    rw [ga,Upd,boye,dsq]; simp only [cenk]; congr 4
    --> ⊢ ((Ua i * (Up i).ofLp 0 + Ua j * (Up j).ofLp 0) / (Ua i + Ua j) - (NP c).ofLp 0) ^ 2 + ((Ua i * (Up i).ofLp 1 + Ua j * (Up j).ofLp 1) / (Ua i + Ua j) - (NP c).ofLp 1) ^ 2 + ((Ua i * (Up i).ofLp 2 + Ua j * (Up j).ofLp 2) / (Ua i + Ua j) - (NP c).ofLp 2) ^ 2 = …
    simp [sum_range_succ,sqr,Up,NP,pt,sq]
  --> ⊢ ∑ i ∈ range Un, ∑ j ∈ range Un, UC a i * UC p j * (kin (Ug i) (Ug j) / 2 - Uh i j) = (∑ k, uk1 k a p) / 2 - Uh2 a p
  have d (a k x) : pd k (Uf a) x=S[i:Un] UC a i*pd k (Ug i) x := by
    have : HasFDerivAt (Uf a) _ x := HasFDerivAt.fun_sum fun i h => ((Ugs h).d x).hasFDerivAt.const_mul (UC a i)
    --> this : HasFDerivAt (Uf a) (∑ i ∈ range Un, UC a i • fderiv ℝ (Ug i) x) x
    simp [pd,this.fderiv]
  have e (k) : uk1 k a p=_ := ((hbl (range Un) (UC a) (UC p) (f:=fun i => pd k (Ug i)) (w:=fun _ => 1) fun i hi j hj => (hip ((Ugs hi).g k).l2 ((Ugs hj).g k).l2).cg (by simp) rfl).cg (fun x => by simp only [d,mul_one]) rfl).2
  --> e : ∀ (k : Fin 3), uk1 k a p = ∑ i ∈ range Un, ∑ j ∈ range Un, UC a i * UC p j * ip (pd k (Ug i)) (pd k (Ug j))
  simp only [kin,Fin.sum_univ_three,e,Uh2,Uh1,mul_sum,sum_div,←sum_add_distrib,←sum_sub_distrib]; /-> ⊢ ∑ x ∈ range Un, ∑ x_1 ∈ range Un, UC a x * UC p x_1 * ((ip (pd 0 (Ug x)) (pd 0 (Ug x_1)) + ip (pd 1 (Ug x)) (pd 1 (Ug x_1)) + ip (pd 2 (Ug x)) (pd 2 (Ug x_1))) / 2 - Uh x x_1) = ∑ x ∈ range Un, ∑ x_1 ∈ range Un, ((UC a x * UC p x_1 * ip (pd 0 (Ug x)) (pd 0 (Ug x_1)) + UC a x * UC p x_1 * ip (pd 1 (Ug x)) (pd 1 (Ug x_1)) + UC a x * UC p x_1 * ip (pd 2 (Ug x)) (pd 2 (Ug x_1))) / 2 - UC a x * (UC p x_1 * Uh x x_1)) -/ sr
lemma UJ4i {a c b d} (ha : a∈range 60) (hc : c∈range 60) (hb : b∈range 60) (hd : d∈range 60) : HI (fun z : Space×Space => (Uf a z.1*Uf c z.1)*(Uf b z.2*Uf d z.2)*kr 1 (z.1-z.2)) (UJ4 a c b d) := by
  wlog p : c≤ a generalizing a c
  --> this : ∀ {a c : ℕ}, a ∈ range 60 → c ∈ range 60 → c ≤ a → HI (fun z => Uf a z.1 * Uf c z.1 * (Uf b z.2 * Uf d z.2) * kr 1 (z.1 - z.2)) (UJ4 a c b d)
  --> p : ¬c ≤ a
  · exact (this hc ha (by omega)).cg (fun _ => by ring) (by simp [UJ4,p,le_of_not_ge p])
  --> p : c ≤ a
  rw [UJ4,if_pos p]
  --> ⊢ HI (fun z => Uf a z.1 * Uf c z.1 * (Uf b z.2 * Uf d z.2) * kr 1 (z.1 - z.2)) (UJ3 a c b d)
  wlog q : d≤ b generalizing b d
  --> this : ∀ {b d : ℕ}, b ∈ range 60 → d ∈ range 60 → d ≤ b → HI (fun z => Uf a z.1 * Uf c z.1 * (Uf b z.2 * Uf d z.2) * kr 1 (z.1 - z.2)) (UJ3 a c b d)
  --> q : ¬d ≤ b
  · exact (this hd hb (by omega)).cg (fun _ => by ring) (by simp [UJ3,q,le_of_not_ge q])
  --> q : d ≤ b
  rw [UJ3,if_pos q,UJ2]; split_ifs with r
  --> r : b ≤ a
  --> ⊢ HI (fun z => Uf a z.1 * Uf c z.1 * (Uf b z.2 * Uf d z.2) * kr 1 (z.1 - z.2)) (UJ1 a c b d)
  · rw [UJ1,if_pos (by omega)]; /-> ⊢ HI (fun z => Uf a z.1 * Uf c z.1 * (Uf b z.2 * Uf d z.2) * kr 1 (z.1 - z.2)) (UJ a c b d) -/ exact UJi ha hc hb hd
  --> r : ¬b ≤ a
  --> ⊢ HI (fun z => Uf a z.1 * Uf c z.1 * (Uf b z.2 * Uf d z.2) * kr 1 (z.1 - z.2)) (UJ1 b d a c)
  rw [UJ1,if_pos (by omega)]
  --> ⊢ HI (fun z => Uf a z.1 * Uf c z.1 * (Uf b z.2 * Uf d z.2) * kr 1 (z.1 - z.2)) (UJ b d a c)
  exact ((UJi hb hd ha hc).mp (g:=Prod.swap) Measure.measurePreserving_swap).cg (fun z => by simp only [kr,Prod.swap,norm_sub_rev z.2]; ring) rfl
lemma HI.sn {n} {f : XN n → ℝ} {g : Fn} {a b} (h : HI f a) (k : HI g b) : HI (fun x : XN (n+1) => f (Fin.init x)*g (x (Fin.last n))) (a*b) := by
  have : HI (fun z : Space×XN n => g z.1*f z.2) (b*a) := ⟨k.1.mul_prod h.1,by rw [←h.2,←k.2]; /-> ⊢ ∫ (x : Space × XN n), (fun z => g z.1 * f z.2) x = (∫ (x : Space), g x) * ∫ (x : XN n), f x -/ exact integral_prod_mul _ _⟩
  exact (this.mp (volume_preserving_piFinSuccAbove (fun _ => Space) (Fin.last n))).cg (fun x => by simp [mul_comm]) (mul_comm _ _)
abbrev I4 := ℕ×ℕ×ℕ×ℕ
irreducible_def s4 (n : ℕ) : Finset I4 := range n×ˢrange n×ˢrange n×ˢrange n
def ux : T4 := fun a b c d => Ux c d b a
def c4 (i : I4) := ux i.2.2.2 i.2.2.1 i.2.1 i.1
def p4 (f : ℕ → Fn) (i : I4) (x : XN 4) := f i.2.2.2 (x 0)*Uf i.2.2.1 (x 1)*Uf i.2.1 (x 2)*Uf i.1 (x 3)
def Ps (f : ℕ → Fn) (x : XN 4) := ∑ i∈s4 60,c4 i*p4 f i x
def Q4 (m : T4) := ∑ i∈s4 60,∑ j∈s4 60,c4 i*c4 j*(m i.2.2.2 i.2.2.1 j.2.2.2 j.2.2.1*US2 i.2.1 j.2.1*US2 i.1 j.1)
lemma s4m {n i} (h : i∈s4 n) : i.1∈range n ∧ i.2.1∈range n ∧ i.2.2.1∈range n ∧ i.2.2.2∈range n := by simpa only [s4_def,mem_product] using h
lemma s4s (n : ℕ) (f : I4 → ℝ) : ∑ i∈s4 n,f i=FS n fun a b c d => f (d,c,b,a) := by simp only [s4_def,sum_product,FS]
lemma Psi {f : ℕ → Fn} (w : XN 2 → ℝ) {m : T4} (h : ∀ a∈range 60,∀ b∈range 60,∀ p∈range 60,∀ q∈range 60,HI (fun x : XN 2 => f a (x 0)*f p (x 0)*(Uf b (x 1)*Uf q (x 1))*w x) (m a b p q)) : HI (fun x => Ps f x^2*w (Fin.init (Fin.init x))) (Q4 m) := by
  simp only [sq]; refine hbl _ _ _ fun i p j q => ?_
  --> i : I4;  p : i ∈ s4 60;  j : I4;  q : j ∈ s4 60
  --> ⊢ HI (fun x => p4 f i x * p4 f j x * w (Fin.init (Fin.init x))) (m i.2.2.2 i.2.2.1 j.2.2.2 j.2.2.1 * US2 i.2.1 j.2.1 * US2 i.1 j.1)
  refine (((h _ (s4m p).2.2.2 _ (s4m p).2.2.1 _ (s4m q).2.2.2 _ (s4m q).2.2.1).sn (USi _ _)).sn (USi _ _)).cg (fun x => ?_) rfl
  --> x : XN (2 + 1 + 1)
  --> ⊢ f i.2.2.2 (Fin.init (Fin.init x) 0) * f j.2.2.2 (Fin.init (Fin.init x) 0) * (Uf i.2.2.1 (Fin.init (Fin.init x) 1) * Uf j.2.2.1 (Fin.init (Fin.init x) 1)) * w (Fin.init (Fin.init x)) * (Uf i.2.1 (Fin.init x (Fin.last 2)) * Uf j.2.1 (Fin.init x (Fin.last 2))) * (Uf i.1 (x (Fin.last (2 + 1))) * Uf j.1 (x (Fin.last (2 + 1)))) = …
  show f _ (x 0)*f _ (x 0)*(Uf _ (x 1)*Uf _ (x 1))*_*(Uf _ (x 2)*Uf _ (x 2))*(Uf _ (x 3)*Uf _ (x 3))=_
  --> ⊢ f i.2.2.2 (x 0) * f j.2.2.2 (x 0) * (Uf i.2.2.1 (x 1) * Uf j.2.2.1 (x 1)) * w (Fin.init (Fin.init x)) * (Uf i.2.1 (x 2) * Uf j.2.1 (x 2)) * (Uf i.1 (x 3) * Uf j.1 (x 3)) = …
  unfold p4; /-> ⊢ … = f i.2.2.2 (x 0) * Uf i.2.2.1 (x 1) * Uf i.2.1 (x 2) * Uf i.1 (x 3) * (f j.2.2.2 (x 0) * Uf j.2.2.1 (x 1) * Uf j.2.1 (x 2) * Uf j.1 (x 3)) * w (Fin.init (Fin.init x)) -/ ring
lemma HI.tw {f g : Fn} {a b} (h : HI f a) (k : HI g b) : HI (fun x : XN 2 => f (x 0)*g (x 1)) (a*b) := (h.mp (volume_preserving_funUnique (Fin 1) Space)).sn k
lemma uxA : AS ux := (xrA 2).it (fun a b c d => chi (cls (Ula a)) 3*chi (cls (Ula b)) 3*chi (cls (Ula c)) 3*chi (cls (Ula d)) 3= -1) (by sy3)
lemma Qneg : Q4 UK<0 := by
  let y : T4 := fun a b c d => S[q:60,p:60] UK a b p q*ux p q c d
  have e : Uy=fun a b c d => y a b c d-y b a c d := by
    funext a b c d
    --> a b c d : ℕ  ⊢ Uy a b c d = y a b c d - y b a c d
    have A := sym2s 60 (fun p q => UA a b q p*ux p q c d) (fun p q => by rw [uxA.p p q,UA,UA]; ring) (by simp [UA])
    --> A : ∑ b_1 ∈ range 60, ∑ a_1 ∈ range 60, UA a b b_1 a_1 * ux a_1 b_1 c d = 2 * ∑ b_1 ∈ range 60, ∑ a_1 ∈ range b_1, UA a b b_1 a_1 * ux a_1 b_1 c d
    have B (a b) : S[q:60,p:60] UK a b q p*ux p q c d= -y a b c d := by
      rw [sum_comm]; simp only [y,←sum_neg_distrib]; /-> ⊢ ∑ y ∈ range 60, ∑ x ∈ range 60, UK a b x y * ux y x c d = ∑ x ∈ range 60, ∑ x_1 ∈ range 60, -(UK a b x_1 x * ux x_1 x c d) -/ exact sc fun q _ => sc fun p _ => by rw [uxA.p p q]; /-> q : ℕ;  x✝¹ : q ∈ range 60;  p : ℕ;  x✝ : p ∈ range 60  ⊢ UK a b p q * -ux p q c d = -(UK a b p q * ux p q c d) -/ ring
    change _=2*Uy a b c d at A
    --> A : ∑ b_1 ∈ range 60, ∑ a_1 ∈ range 60, UA a b b_1 a_1 * ux a_1 b_1 c d = 2 * Uy a b c d
    simp only [UA,sub_mul,sum_sub_distrib,B,y] at A ⊢; /-> A : ∑ x ∈ range 60, ∑ x_1 ∈ range 60, UK a b x_1 x * ux x_1 x c d - ∑ x ∈ range 60, ∑ x_1 ∈ range 60, UK b a x_1 x * ux x_1 x c d - (-∑ q ∈ range 60, ∑ p ∈ range 60, UK a b p q * ux p q c d - -∑ q ∈ range 60, ∑ p ∈ range 60, UK b a p q * ux p q c d) = 2 * Uy a b c d  ⊢ Uy a b c d = ∑ q ∈ range 60, ∑ p ∈ range 60, UK a b p q * ux p q c d - ∑ q ∈ range 60, ∑ p ∈ range 60, UK b a p q * ux p q c d -/ linarith
  have A := uxA.s6 60 Uy (by simp [e]) (fun a b c d => by simp only [e,y,uxA.r _ _ c d,mul_neg,sum_neg_distrib]; /-> a b c d : ℕ  ⊢ -∑ x ∈ range 60, ∑ x_1 ∈ range 60, UK a b x_1 x * ux x_1 x c d - -∑ x ∈ range 60, ∑ x_1 ∈ range 60, UK b a x_1 x * ux x_1 x c d = -(∑ q ∈ range 60, ∑ p ∈ range 60, UK a b p q * ux p q c d - ∑ q ∈ range 60, ∑ p ∈ range 60, UK b a p q * ux p q c d) -/ ring)
  --> A : dt 60 ux Uy = 4 * so 60 ux (al6 Uy)
  conv_lhs at A => rw [e,dts,uxA.dp 60 y]
  --> A : dt 60 ux y - -dt 60 ux y = 4 * so 60 ux (al6 Uy)
  have B : 2*so 60 ux (al6 Uy)+100*ueps*(∑ i∈s4 60,|c4 i|)^2<0 := by
    refine lt_of_eq_of_lt (congrArg₂ (fun a b : ℝ => 2*a+100*ueps*b^2) ?_ ?_) f_up
    --> ⊢ so 60 ux (al6 Uy) = ∑ d ∈ range 60, ∑ c ∈ range d, ∑ b ∈ range c, ∑ a ∈ range b, if Ux c d b a = 0 then 0 else Ux c d b a * (Uy a b c d - Uy a c b d + Uy a d b c + Uy b c a d - Uy b d a c + Uy c d a b)
    · unfold so SO; iterate 4 refine sc fun _ _ => ?_
      --> x✝⁷ : ℕ;  x✝⁶ : x✝⁷ ∈ range 60;  x✝⁵ : ℕ;  x✝⁴ : x✝⁵ ∈ range x✝⁷;  x✝³ : ℕ;  x✝² : x✝³ ∈ range x✝⁵
      --> x✝¹ : ℕ;  x✝ : x✝¹ ∈ range x✝³
      --> ⊢ (fun a b c d => ux a b c d * al6 Uy a b c d) x✝¹ x✝³ x✝⁵ x✝⁷ = if Ux x✝⁵ x✝⁷ x✝³ x✝¹ = 0 then 0 else Ux x✝⁵ x✝⁷ x✝³ x✝¹ * (Uy x✝¹ x✝³ x✝⁵ x✝⁷ - Uy x✝¹ x✝⁵ x✝³ x✝⁷ + Uy x✝¹ x✝⁷ x✝³ x✝⁵ + Uy x✝³ x✝⁵ x✝¹ x✝⁷ - Uy x✝³ x✝⁷ x✝¹ x✝⁵ + Uy x✝⁵ x✝⁷ x✝¹ x✝³)
      split_ifs with h
      --> h : Ux x✝⁵ x✝⁷ x✝³ x✝¹ = 0  ⊢ (fun a b c d => ux a b c d * al6 Uy a b c d) x✝¹ x✝³ x✝⁵ x✝⁷ = 0
      exacts [mul_eq_zero_of_left h _,rfl]
    --> ⊢ ∑ i ∈ s4 60, |c4 i| = ∑ a ∈ range 60, ∑ b ∈ range 60, ∑ c ∈ range 60, ∑ d ∈ range 60, |Ux c d b a|
    · rw [s4s,FS,rot4,sum_comm]; /-> ⊢ ∑ y ∈ range 60, ∑ x ∈ range 60, ∑ a ∈ range 60, ∑ b ∈ range 60, |c4 (a, b, x, y)| = … -/ exact sc fun _ _ => sc fun _ _ => sum_comm
  have C : dt 60 ux y=∑ i∈s4 60,c4 i*∑ j∈s4 60,dl i.1 j.1*(dl i.2.1 j.2.1*(UK i.2.2.2 i.2.2.1 j.2.2.2 j.2.2.1*c4 j)) := by
    simp only [s4s,dt,FS]; refine sc fun d p => sc fun c q => sc fun b _ => sc fun a _ => ?_
    --> d : ℕ;  p : d ∈ range 60;  c : ℕ;  q : c ∈ range 60;  b : ℕ;  x✝¹ : b ∈ range 60;  a : ℕ
    --> x✝ : a ∈ range 60
    --> ⊢ ux a b c d * y a b c d = c4 (d, c, b, a) * ∑ x ∈ range 60, ∑ x_1 ∈ range 60, ∑ x_2 ∈ range 60, ∑ x_3 ∈ range 60, dl d x * (dl c x_1 * (UK a b x_3 x_2 * c4 (x, x_1, x_2, x_3)))
    simp only [←mul_sum]; /-> ⊢ ux a b c d * y a b c d = c4 (d, c, b, a) * ∑ x ∈ range 60, dl d x * ∑ i ∈ range 60, dl c i * ∑ i_1 ∈ range 60, ∑ i_2 ∈ range 60, UK a b i_2 i_1 * c4 (x, i, i_1, i_2) -/ simp [dl,rm p,rm q,c4,y]
  have D : Q4 UK≤ dt 60 ux y+100*ueps*(∑ i∈s4 60,|c4 i|)^2 := by
    rw [C,sq,sum_mul_sum]; simp only [Q4,mul_sum,←sum_add_distrib]
    --> ⊢ ∑ i ∈ s4 60, ∑ j ∈ s4 60, c4 i * c4 j * (UK i.2.2.2 i.2.2.1 j.2.2.2 j.2.2.1 * US2 i.2.1 j.2.1 * US2 i.1 j.1) ≤ ∑ x ∈ s4 60, ∑ x_1 ∈ s4 60, (c4 x * (dl x.1 x_1.1 * (dl x.2.1 x_1.2.1 * (UK x.2.2.2 x.2.2.1 x_1.2.2.2 x_1.2.2.1 * c4 x_1))) + 100 * ueps * (|c4 x| * |c4 x_1|))
    refine sum_le_sum fun i p => sum_le_sum fun j q => ?_
    --> i : I4;  p : i ∈ s4 60;  j : I4;  q : j ∈ s4 60
    --> ⊢ … ≤ c4 i * (dl i.1 j.1 * (dl i.2.1 j.2.1 * (UK i.2.2.2 i.2.2.1 j.2.2.2 j.2.2.1 * c4 j))) + 100 * ueps * (|c4 i| * |c4 j|)
    have p := s4m p; have q := s4m q
    --> p : i.1 ∈ range 60 ∧ i.2.1 ∈ range 60 ∧ i.2.2.1 ∈ range 60 ∧ i.2.2.2 ∈ range 60
    --> q : j.1 ∈ range 60 ∧ j.2.1 ∈ range 60 ∧ j.2.2.1 ∈ range 60 ∧ j.2.2.2 ∈ range 60
    have := mul_le_mul_of_nonneg_left (mul_le_mul (f_uk _ p.2.2.2 _ p.2.2.1 _ q.2.2.2 _ q.2.2.1).1 (f_uk _ p.2.1 _ p.1 _ q.2.1 _ q.1).2 (abs_nonneg _) (by simp)) (abs_nonneg (c4 i*c4 j))
    --> this : |c4 i * c4 j| * (|UK i.2.2.2 i.2.2.1 j.2.2.2 j.2.2.1| * |US2 i.2.1 j.2.1 * US2 i.1 j.1 - dl i.2.1 j.2.1 * dl i.1 j.1|) ≤ |c4 i * c4 j| * (100 * ueps)
    rw [←abs_mul,←abs_mul] at this
    --> this : |c4 i * c4 j * (UK i.2.2.2 i.2.2.1 j.2.2.2 j.2.2.1 * (US2 i.2.1 j.2.1 * US2 i.1 j.1 - dl i.2.1 j.2.1 * dl i.1 j.1))| ≤ |c4 i * c4 j| * (100 * ueps)
    have := le_of_abs_le this; rw [abs_mul] at this; /-> this : … ≤ |c4 i| * |c4 j| * (100 * ueps) -/ linarith only [this]
  linarith only [A,B,D]
lemma upper : ∃ v,states.IsState v ∧ EEl v< -eup := by
  have sm (a) : ContDiff ℝ (⊤:ℕ∞) (Uf a) := ContDiff.sum fun i _ => contDiff_const.mul (contDiff_const.mul ((contDiff_id.sub contDiff_const).norm_sq ℝ)).exp
  have d (k x) : DD 0 k (Ps Uf) x=Ps (fun a => pd k (Uf a)) x := by
    have a (a) (i : Fin 4) := ((Usm a).d (x i)).hasFDerivAt.comp x (hasFDerivAt_apply (𝕜:=ℝ) i x)
    --> a : ∀ (a : ℕ) (i : Fin 4), HasFDerivAt (Uf a ∘ fun f => f i) (fderiv ℝ (Uf a) (x i) ∘SL ContinuousLinearMap.proj i) x
    have : HasFDerivAt (Ps Uf) _ x := HasFDerivAt.fun_sum (u:=s4 60) fun i _ => ((((a i.2.2.2 0).mul (a i.2.2.1 1)).mul (a i.2.1 2)).mul (a i.1 3)).const_mul (c4 i)
    rw [DD,this.fderiv,ContinuousLinearMap.sum_apply]; refine sc fun i _ => ?_
    --> i : I4;  x✝ : i ∈ s4 60  ⊢ (long)
    simp [p4,pd,-mul_eq_mul_left_iff]; /-> ⊢ c4 i * (Uf i.1 (x 3) * (Uf i.2.1 (x 2) * (Uf i.2.2.1 (x 1) * (fderiv ℝ (Uf i.2.2.2) (x 0)) (ek k)))) = c4 i * ((fderiv ℝ (Uf i.2.2.2) (x 0)) (ek k) * Uf i.2.2.1 (x 1) * Uf i.2.1 (x 2) * Uf i.1 (x 3)) -/ ring
  have N := Psi (f:=Uf) (fun _ => 1) fun a _ b _ p _ q _ => ((USi a p).tw (USi b q)).cg (by simp) rfl
  --> N : HI (fun x => Ps Uf x ^ 2 * 1) (Q4 fun a b p q => US2 a p * US2 b q)
  have K (k) := Psi (f:=fun a => pd k (Uf a)) (m:=fun a b p q => uk1 k a p*US2 b q) (fun _ => 1) fun a _ b _ p _ q _ => ((hip ((Usm a).g k).l2 ((Usm p).g k).l2).tw (USi b q)).cg (by simp) rfl
  --> K : ∀ (k : Fin 3), HI (fun x => Ps (fun a => pd k (Uf a)) x ^ 2 * 1) (Q4 fun a b p q => uk1 k a p * US2 b q)
  have V : HI (fun x => Ps Uf x^2*V0 x) _ := Psi (f:=Uf) (fun x => 6/‖x 0-x 1‖-4*vn (x 0)) fun a ha b hb p hp q hq => ((((UJ4i ha hp hb hq).mp (volume_preserving_finTwoArrow Space)).mul 6).sub (((Uvn a p).tw (USi b q)).mul 4)).cg (fun x => by simp [kr]; ring) rfl
  --> V : HI (fun x => Ps Uf x ^ 2 * V0 x) (Q4 fun a b p q => 6 * UJ4 a p b q - 4 * (((∑ k, uk1 k a p) / 2 - Uh2 a p) * US2 b q))
  simp only [mul_one,←d] at N K
  --> N : HI (fun x => Ps Uf x ^ 2) (Q4 fun a b p q => US2 a p * US2 b q)
  --> K : ∀ (k : Fin 3), HI (fun x => DD 0 k (Ps Uf) x ^ 2) (Q4 fun a b p q => uk1 k a p * US2 b q)
  refine cut (u:=Ps Uf) (by unfold Ps p4; fun_prop) ⟨?_,fun x => ?_⟩ N.1 (fun k => (K k).1) V.1 ?_
  --> ⊢ (molecule 4 4 nuclei).Allowed (Ps Uf)
  · let F (p q r s : Space) := dt 60 ux fun a b c d => Uf a p*Uf b q*Uf c r*Uf d s
    have e (x) : Ps Uf x=F (x 0) (x 1) (x 2) (x 3) := by
      have z (n) : ∑ i∈s4 n,c4 i*p4 Uf i x=dt n ux fun a b c d => Uf a (x 0)*Uf b (x 1)*Uf c (x 2)*Uf d (x 3) := s4s _ _
      exact z 60
    have A (p q r s) : F q p r s= -F p q r s := by simp only [F]; rw [←uxA.dp]; congr 1; funext a b c d; /-> a b c d : ℕ  ⊢ Uf a q * Uf b p * Uf c r * Uf d s = Uf b p * Uf a q * Uf c r * Uf d s -/ ring
    have B (p q r s) : F p r q s= -F p q r s := by simp only [F]; rw [←uxA.dq]; congr 1; funext a b c d; /-> a b c d : ℕ  ⊢ Uf a p * Uf b r * Uf c q * Uf d s = Uf a p * Uf c q * Uf b r * Uf d s -/ ring
    have C (p q r s) : F p q s r= -F p q r s := by simp only [F]; rw [←uxA.dr]; congr 1; funext a b c d; /-> a b c d : ℕ  ⊢ Uf a p * Uf b q * Uf c s * Uf d r = Uf a p * Uf b q * Uf d r * Uf c s -/ ring
    clear_value F
    have D (p q r s) : F r q p s= -F p q r s := by rw [A,B,A,neg_neg]
    have E (p q r s) : F p s r q= -F p q r s := by rw [B,C,B,neg_neg]
    have G (p q r s) : F s q r p= -F p q r s := by rw [A,E,A,neg_neg]
    intro i j n m x; rw [e,e]; clear m
    --> i j : Fin 4;  n : i ≠ j;  x : Fin 4 → Space
    --> ⊢ F ((x ∘ ⇑(Equiv.swap i j)) 0) ((x ∘ ⇑(Equiv.swap i j)) 1) ((x ∘ ⇑(Equiv.swap i j)) 2) ((x ∘ ⇑(Equiv.swap i j)) 3) = -F (x 0) (x 1) (x 2) (x 3)
    fin_cases i <;> fin_cases j <;> first | exact absurd rfl n | exact A .. | exact B .. | exact C .. | exact D .. | exact E .. | exact G ..
  --> x : Fin 4 → Space  ⊢ Ps Uf ((fun r => !₂[-r.ofLp 0, -r.ofLp 2, -r.ofLp 1]) ∘ x) = -1 * Ps Uf x
  · show Ps Uf (RR∘x)=_
    --> ⊢ Ps Uf (RR ∘ x) = -1 * Ps Uf x
    rw [Ps,Ps,mul_sum]; refine sc fun i h => ?_
    --> i : I4;  h : i ∈ s4 60  ⊢ c4 i * p4 Uf i (RR ∘ x) = -1 * (c4 i * p4 Uf i x)
    obtain ⟨p,q,r,s⟩ := s4m h
    --> p : i.1 ∈ range 60;  q : i.2.1 ∈ range 60;  r : i.2.2.1 ∈ range 60;  s : i.2.2.2 ∈ range 60
    simp only [p4,Function.comp,UfR (rm p),UfR (rm q),UfR (rm r),UfR (rm s),c4,ux,Ux]
    split_ifs with z
    --> z : chi (cls (Ula i.2.2.2)) 3 * chi (cls (Ula i.2.2.1)) 3 * chi (cls (Ula i.2.1)) 3 * chi (cls (Ula i.1)) 3 = -1
    --> ⊢ xr 2 i.2.2.2 i.2.2.1 i.2.1 i.1 * (chi (cls (Ula i.2.2.2)) 3 * Uf i.2.2.2 (x 0) * (chi (cls (Ula i.2.2.1)) 3 * Uf i.2.2.1 (x 1)) * (chi (cls (Ula i.2.1)) 3 * Uf i.2.1 (x 2)) * (chi (cls (Ula i.1)) 3 * Uf i.1 (x 3))) = -1 * (xr 2 i.2.2.2 i.2.2.1 i.2.1 i.1 * (Uf i.2.2.2 (x 0) * Uf i.2.2.1 (x 1) * Uf i.2.1 (x 2) * Uf i.1 (x 3)))
    · rw [←z]; /-> ⊢ … = chi (cls (Ula i.2.2.2)) 3 * chi (cls (Ula i.2.2.1)) 3 * chi (cls (Ula i.2.1)) 3 * chi (cls (Ula i.1)) 3 * … -/ ring
    --> z : ¬chi (cls (Ula i.2.2.2)) 3 * chi (cls (Ula i.2.2.1)) 3 * chi (cls (Ula i.2.1)) 3 * chi (cls (Ula i.1)) 3 = -1
    --> ⊢ 0 * (chi (cls (Ula i.2.2.2)) 3 * Uf i.2.2.2 (x 0) * (chi (cls (Ula i.2.2.1)) 3 * Uf i.2.2.1 (x 1)) * (chi (cls (Ula i.2.1)) 3 * Uf i.2.1 (x 2)) * (chi (cls (Ula i.1)) 3 * Uf i.1 (x 3))) = -1 * (0 * (Uf i.2.2.2 (x 0) * Uf i.2.2.1 (x 1) * Uf i.2.1 (x 2) * Uf i.1 (x 3)))
    · simp
  --> ⊢ EEl (Ps Uf) + eup * ∫ (x : XN 4), Ps Uf x ^ 2 < 0
  refine lt_of_eq_of_lt ?_ Qneg
  --> ⊢ EEl (Ps Uf) + eup * ∫ (x : XN 4), Ps Uf x ^ 2 = Q4 UK
  simp only [EEl,N.2,V.2,fun k => (K k).2,Fin.sum_univ_three]
  --> ⊢ ((2 * (((Q4 fun a b p q => uk1 0 a p * US2 b q) + Q4 fun a b p q => uk1 1 a p * US2 b q) + Q4 fun a b p q => uk1 2 a p * US2 b q) + Q4 fun a b p q => 6 * UJ4 a p b q - 4 * (((uk1 0 a p + uk1 1 a p + uk1 2 a p) / 2 - Uh2 a p) * US2 b q)) + eup * Q4 fun a b p q => US2 a p * US2 b q) = Q4 UK
  simp only [Q4,mul_sum,←sum_add_distrib,UK]; sr
end

end

theorem main : Facts → Claim (-1.3458531) ∧ ¬Claim (-1.3406880) := by
  intro h
  --> h : Facts
  haveI : FF := ⟨h⟩
  obtain ⟨v,s,u⟩ := upper
  --> v : (Fin 4 → Space) → ℝ;  s : states.IsState v;  u : EEl v < -Numerics.eup
  have n := f_en
  --> n : 6.0202959 ≤ Numerics.enuc ∧ Numerics.enuc ≤ 6.020296
  have l : ∀ e∈states.energy '' {ψ | states.IsState ψ}, -2.16-Numerics.rho-Numerics.lam+Numerics.enuc≤e := by
    rintro _ ⟨w,t,rfl⟩
    --> w : (Fin 4 → Space) → ℝ;  t : w ∈ {ψ | states.IsState ψ}
    --> ⊢ -2.16 - Numerics.rho - Numerics.lam + Numerics.enuc ≤ states.energy w
    rw [ene t]; /-> ⊢ -2.16 - Numerics.rho - Numerics.lam + Numerics.enuc ≤ EEl w + Numerics.enuc -/ linarith [lower t]
  have m : states.energy v∈states.energy '' {ψ | states.IsState ψ} := ⟨v,s,rfl⟩
  have a : _≤quantity := le_csInf ⟨_,m⟩ l
  --> a : -2.16 - Numerics.rho - Numerics.lam + Numerics.enuc ≤ quantity
  have b : quantity≤_ := csInf_le ⟨_,l⟩ m
  --> b : quantity ≤ states.energy v
  rw [ene s] at b
  --> b : quantity ≤ EEl v + Numerics.enuc
  unfold Numerics.rho Numerics.lam at a
  --> a : -2.16 - 5.0369 - 0.169249 + Numerics.enuc ≤ quantity
  unfold Numerics.eup at u
  --> u : EEl v < -7.360984
  unfold Claim
  --> ⊢ -1.3458531 ≤ quantity ∧ ¬-1.3406880 ≤ quantity
  constructor
  --> ⊢ -1.3458531 ≤ quantity
  · linarith [n.1]
  --> ⊢ ¬-1.3406880 ≤ quantity
  · intro k; /-> k : -1.3406880 ≤ quantity  ⊢ False -/ linarith [n.2]
```
